# AlC with bosons: bounds proved in Lean

## Problem

I want rigorous lower and upper bounds on the lowest energy, in hartree, that the following system would have if its 19 electrons were spinless bosons of the same mass and charge: AlC with its nuclei 3.747 bohr apart. The lowest energy is the infimum of the spectrum, whether or not the particles stay together. The nuclei are fixed. The Hamiltonian is the nonrelativistic Coulomb one for point charges, with no other interaction. Energies include the repulsion of the fixed nuclei. The Lean file below gives their positions in bohr, and the masses in electron masses.

## Result

The exact value is between -749.083 and -622.024. The bounds differ by 17% of the size of the lower one.

## The claim in Lean 4

```lean
import Mathlib

open MeasureTheory

abbrev Space := EuclideanSpace ℝ (Fin 3)

/-- `N` quantum particles: their masses, their potential energy, and a condition on their wave function. -/
structure Particles (N : ℕ) where
  mass : Fin N → ℝ
  potential : (Fin N → Space) → ℝ
  Allowed : ((Fin N → Space) → ℝ) → Prop

def Particles.IsState {N : ℕ} (S : Particles N) (ψ : (Fin N → Space) → ℝ) : Prop :=
  ContDiff ℝ (⊤ : ℕ∞) ψ ∧ HasCompactSupport ψ ∧ S.Allowed ψ ∧ ∫ x, ψ x ^ 2 = 1

noncomputable def kinetic {N : ℕ} (mass : Fin N → ℝ) (ψ : (Fin N → Space) → ℝ)
    (x : Fin N → Space) : ℝ :=
  ∑ i, ∑ k, fderiv ℝ ψ x (Pi.single i (EuclideanSpace.single k 1)) ^ 2 / (2 * mass i)

noncomputable def Particles.energy {N : ℕ} (S : Particles N) (ψ : (Fin N → Space) → ℝ) : ℝ :=
  ∫ x, (kinetic S.mass ψ x + S.potential x * ψ x ^ 2)

noncomputable def Particles.groundEnergy {N : ℕ} (S : Particles N) : ℝ :=
  sInf (S.energy '' {ψ | S.IsState ψ})

/-- The Pauli principle for electrons, of which the first `up` have spin up and the rest spin down. -/
def Pauli {N : ℕ} (up : ℕ) (ψ : (Fin N → Space) → ℝ) : Prop :=
  ∀ i j : Fin N, i ≠ j → (i.val < up ↔ j.val < up) → ∀ x, ψ (x ∘ Equiv.swap i j) = -ψ x

/-- The Coulomb energy of electrons at `x`, among nuclei given as (charge, position). -/
noncomputable def coulomb {N : ℕ} (nuclei : List (ℝ × Space)) (x : Fin N → Space) : ℝ :=
  ∑ i, ((∑ j ∈ Finset.Iio i, 1 / ‖x i - x j‖) - (nuclei.map fun n => n.1 / ‖x i - n.2‖).sum)

/-- The Coulomb repulsion of the nuclei, with each pair counted once. -/
noncomputable def nuclearRepulsion : List (ℝ × Space) → ℝ
  | [] => 0
  | n :: rest => (rest.map fun m => n.1 * m.1 / ‖n.2 - m.2‖).sum + nuclearRepulsion rest

/-- `N` electrons, `up` of them with spin up, among fixed nuclei. -/
noncomputable def molecule (N up : ℕ) (nuclei : List (ℝ × Space)) : Particles N where
  mass _ := 1
  potential x := coulomb nuclei x + nuclearRepulsion nuclei
  Allowed := Pauli up

/-- The same particles, with a further condition on their wave function. -/
def Particles.restrict {N : ℕ} (S : Particles N) (P : ((Fin N → Space) → ℝ) → Prop) : Particles N :=
  { S with Allowed := fun ψ => S.Allowed ψ ∧ P ψ }

/-- The same particles, with `V` added to their potential energy. -/
def Particles.perturb {N : ℕ} (S : Particles N) (V : (Fin N → Space) → ℝ) : Particles N :=
  { S with potential := fun x => S.potential x + V x }

/-- The energy levels, by the min-max principle. They are counted from 0, with multiplicity. -/
noncomputable def Particles.level {N : ℕ} (S : Particles N) (k : ℕ) : ℝ :=
  sInf {E | ∃ ψ : Fin (k + 1) → (Fin N → Space) → ℝ, ∀ c : Fin (k + 1) → ℝ, ∑ a, c a ^ 2 = 1 →
    S.IsState (∑ a, c a • ψ a) ∧ S.energy (∑ a, c a • ψ a) ≤ E}

noncomputable def mean {N : ℕ} (f ψ : (Fin N → Space) → ℝ) : ℝ :=
  ∫ x, f x * ψ x ^ 2

/-- The value of `A` in the ground state, or its least value if there are several: the lower limit of
`A ψ` as the energy of `ψ` tends to the lowest. -/
noncomputable def Particles.groundValue {N : ℕ} (S : Particles N) (A : ((Fin N → Space) → ℝ) → ℝ) : ℝ :=
  sSup {a | ∃ ε > 0, ∀ ψ, S.IsState ψ → S.energy ψ ≤ S.groundEnergy + ε → a ≤ A ψ}

/-- Moving point charges, among any fixed nuclei. Particles with the same label are identical and have
the same spin projection. They are bosons if that label is in `bosons`, and otherwise fermions. -/
noncomputable def moving (N : ℕ) (mass charge : Fin N → ℝ) (label : Fin N → ℕ) (bosons : List ℕ)
    (fixed : List (ℝ × Space)) : Particles N where
  mass := mass
  potential x := (∑ i, ((∑ j ∈ Finset.Iio i, charge i * charge j / ‖x i - x j‖) +
    (fixed.map fun n => charge i * n.1 / ‖x i - n.2‖).sum)) + nuclearRepulsion fixed
  Allowed ψ := ∀ i j, i ≠ j → label i = label j →
    ∀ x, ψ (x ∘ Equiv.swap i j) = if label i ∈ bosons then ψ x else -ψ x

noncomputable def nuclei : List (ℝ × Space) :=
  [(13, !₂[0, 0, 1.183]), (6, !₂[0, 0, -2.564])]

noncomputable def particles : Particles 19 :=
  moving 19
    (mass := ![1, 1, 1, 1, 1, 1, 1, 1, 1, 1, 1, 1, 1, 1, 1, 1, 1, 1, 1])
    (charge := ![-1, -1, -1, -1, -1, -1, -1, -1, -1, -1, -1, -1, -1, -1, -1, -1, -1, -1, -1])
    (label := ![0, 0, 0, 0, 0, 0, 0, 0, 0, 0, 0, 0, 0, 0, 0, 0, 0, 0, 0])
    (bosons := [0]) (fixed := nuclei)

noncomputable def quantity : ℝ :=
  particles.groundEnergy

def Claim (bound : ℝ) : Prop :=
  bound ≤ quantity
```

## Numerical facts

These assertions were checked in ball arithmetic. The proof assumes them, as the proposition `Facts` about exact real numbers, with their definitions in the namespace `Numerics`. A body of `...` stands for an array in the certificate.

```python
def oa(i:Nat)->Real: ...
def oc(i:Nat)->Real: ...
def oz(i:Nat)->Real: ...
def tt(i:Nat)->Real: ...
def bb(i:Nat)->Real: ...
def gr(i:Nat)->Real: ...
def sa(n:Nat,t:Nat,i:Nat)->Real: ...
def sc(n:Nat,t:Nat,i:Nat)->Real: ...
def fa(n:Nat,i:Nat)->Real: ...
def fc(n:Nat,i:Nat)->Real: ...
def fp(n:Nat,i:Nat)->Nat: ...
def eps()->Real: ...
def S(a:Real,b:Real,d:Real)->Real:
    return sqrt(pi/(a+b))**3*exp(-(a*b/(a+b))*d**2)
def pa(i:Nat)->Real:
    return oa(i//20)+oa(i%20)
def pz(i:Nat)->Real:
    return (oa(i//20)*oz(i//20)+oa(i%20)*oz(i%20))/pa(i)
def pc(i:Nat)->Real:
    return oc(i//20)*oc(i%20)*exp(-(oa(i//20)*oa(i%20)/pa(i))*abs(oz(i//20)-oz(i%20))**2)
nm=sum(pc(i)*sqrt(pi/pa(i))**3 for i in range(400))
def att(z:Real)->Real:
    return sum(pc(i)/nm*(2*pi/pa(i)*boys(0,pa(i)*abs(pz(i)-z)**2)) for i in range(400))
rep=sum(pc(i)/nm*(pc(j)/nm)*(2*pi/pa(i)*(sqrt(pi)**3/pa(j)*(1/sqrt(pa(j)+pa(i))*boys(0,pa(i)*pa(j)*abs(pz(j)-pz(i))**2*(1/sqrt(pa(j)+pa(i)))**2)))) for i in range(400) for j in range(400))
kin=sum(oc(i)*oc(j)*oa(i)*oa(j)*1000000*(S(oa(i)-1/1000000,oa(j)-1/1000000,abs(oz(i)-oz(j)))-S(oa(i),oa(j),abs(oz(i)-oz(j)))) for i in range(20) for j in range(20))
def ph(n:Nat,t:Nat,r:Real)->Real:
    return sum(sc(n,t,i)*S(2*tt(t+1)**2,sa(n,t,i),r) for i in range(8))
def s0(t:Nat)->Real:
    return S(2*tt(t+1)**2,2*tt(t+1)**2,0)
def wt(t:Nat)->Real:
    return 2/sqrt(pi)*(tt(t+1)-tt(t))/s0(t)
def zz(n:Nat)->Real:
    return 1.183 if n==0 else -2.564
def dd(t:Nat)->Real:
    return sum(sc(n,t,i)*sc(m,t,j)*S(sa(n,t,i),sa(m,t,j),abs(zz(n)-zz(m))) for n in range(2) for i in range(8) for m in range(2) for j in range(8))
def pot(n:Nat,r:Real)->Real:
    return sum(wt(t)*max(ph(n,t,r)-bb(t)*s0(t)/2,0) for t in range(1000))
cst=sum(wt(t)*(dd(t)/2+19*((1-bb(t))*s0(t)/2)) for t in range(1000))
def ff(n:Nat,r:Real)->Real:
    return sum(fc(n,i)*exp(-(fa(n,i)*r**(fp(n,i)+1))) for i in range(80))
def gg(n:Nat,l:Real,h:Real)->Real:
    return sum(fc(n,i)*(exp(-(fa(n,i)*l**(fp(n,i)+1)))*(fa(n,i)*((real(fp(n,i))+1)*h**fp(n,i)))) for i in range(80))
def ch(n:Nat)->Real:
    return 13 if n==0 else 6
@table(2,25001)
def ft(n:Nat,i:Nat)->Real:
    return ff(n,gr(i))
@table(2,25001)
def lo(n:Nat,i:Nat)->Real:
    return (-(ch(n)/gr(i))-sum(fc(n,k)*((real(fp(n,k))+1)/gr(i)) for k in range(80))/2 if i==25000 else ((ff(n,gr(i+1))-ch(n))/gr(i+1) if i==0 else min((ff(n,gr(i+1))-ch(n))/gr(i),(ff(n,gr(i+1))-ch(n))/gr(i+1)))-gg(n,gr(i),gr(i+1))/2+pot(n,gr(i+1)))-ft(n,i)**2/2
assert all(1/1000000<oa(i) and 0<oc(i) for i in range(20))
assert 0<nm and 0<rep and all(0<att(zz(n)) for n in range(2))
assert tt(0)==0 and all(0<=tt(t) and tt(t)<tt(t+1) and 0<=bb(t) and bb(t)<=1 for t in range(1000))
assert all(0<sa(n,t,i) and 0<=sc(n,t,i) for n in range(2) for t in range(1000) for i in range(8))
assert all(0<=fa(n,i) and 0<=fc(n,i) for n in range(2) for i in range(80))
assert gr(0)==0 and all(0<gr(i+1) for i in range(25000)) and all(ch(n)<=ff(n,gr(1)) for n in range(2))
assert all((i<25000 and j<25000 and gr(i+1)+gr(j+1)<3.747) or (j<25000 and gr(j+1)+3.747<gr(i)) or eps()<=lo(0,i)+lo(1,j)-ft(0,i)*ft(1,j) for i in range(25001) for j in range(25001))
assert -749.083<=show(19*eps()-cst+78/3.747)
assert show(19*(kin/nm)+171*rep-19*(13*att(zz(0))+6*att(zz(1)))+78/3.747)< -622.024
```

The certificate's arrays, by value or by size: oa: 20; oc: 20; oz: 20; tt: 1001; bb: 1000; gr: 25001; sa: 2 × 1000 × 8; sc: 2 × 1000 × 8; fa: 2 × 80; fc: 2 × 80; fp: 2 × 80; eps = -8.89493873046258.

The calls to `show` printed:

```text
[-749.0823326625316065385065 +/- 2.99e-23]
[-622.0240973113175030689996 +/- 3.51e-24]
```

## Proof

Comments that start with `-->` or `/->` are Lean's own output: what is new in the first goal and its hypotheses before the next tactic, apart from very long entries. In them, … is a subterm that hasn't changed since that goal or hypothesis was last shown.

```lean
open Real Finset Numerics Filter Topology
noncomputable section
def G (a:ℝ) (A x:Space) := exp (-a*‖x-A‖^2)
lemma Gp (a A x) : 0<G a A x := exp_pos _
lemma Gs (a A x) : G a A x=G a x A := by simp [G,norm_sub_rev]
lemma ns (x:Space) : ‖x‖^2=x 0^2+x 1^2+x 2^2 := by simp [EuclideanSpace.norm_sq_eq,Fin.sum_univ_three]
lemma GG {a b:ℝ} (h:0<a+b) (A B x) : G a A x*G b B x=exp (-(a*b/(a+b))*‖A-B‖^2)*G (a+b) ((a+b)⁻¹•(a•A+b•B)) x := by
  simp only [G,←exp_add,ns]; congr 1; simp; field_simp; ring
def HI {α} [MeasureSpace α] (f:α→ℝ) (v:ℝ) := Integrable f ∧ ∫ x,f x=v
section
variable {α:Type} [MeasureSpace α] {f g:α→ℝ} {a b:ℝ}
lemma hi (h:∫ x,f x=a) (p:0<a) : HI f a := ⟨.of_integral_ne_zero (by linarith),h⟩
lemma HI.c (h:HI f a) (c:ℝ) : HI (fun x=>c*f x) (c*a) := ⟨h.1.const_mul c,by rw [integral_const_mul,h.2]⟩
lemma HI.add (h:HI f a) (k:HI g b) : HI (fun x=>f x+g x) (a+b) := ⟨h.1.add k.1,by rw [integral_add h.1 k.1,h.2,k.2]⟩
lemma HI.sub (h:HI f a) (k:HI g b) : HI (fun x=>f x-g x) (a-b) := ⟨h.1.sub k.1,by rw [integral_sub h.1 k.1,h.2,k.2]⟩
lemma HI.e (h:HI f a) (e:∀x,f x=g x) (k:a=b) : HI g b := by rwa [←funext e,←k]
lemma HI.le (h:HI f a) (k:HI g b) (e:∀x,f x ≤ g x) : a ≤ b := h.2 ▸ k.2 ▸ integral_mono h.1 k.1 e
lemma hs {ι} (s:Finset ι) {f:ι→α→ℝ} {a:ι→ℝ} (h:∀i∈s,HI (f i) (a i)) : HI (fun x=>∑i∈s,f i x) (∑i∈s,a i) := …  -- left out, as it's much like another proof
end
lemma IG {a:ℝ} (h:0<a) (A) : HI (G a A) (√(π/a)^3) := by
  refine hi ?_ (by positivity)
  unfold G
  rw [integral_sub_right_eq_self (fun x:Space=>exp (-a*‖x‖^2)),GaussianFourier.integral_rexp_neg_mul_sq_norm h,sqrt_eq_rpow,←rpow_natCast,←rpow_mul (by positivity)]
  norm_num
lemma IS {a b:ℝ} (h:0<a+b) (A B) : HI (fun x=>G a A x*G b B x) (S a b ‖A-B‖) :=
  ((IG h _).c _).e (fun x=>(GG h A B x).symm) (mul_comm _ _)
lemma bs (c m:ℝ) : m*boys 0 (c*m^2)=∫y in 0..m,exp (-c*y^2) := by
  have := intervalIntegral.smul_integral_comp_mul_left (fun y=>exp (-c*y^2)) m (a:=0) (b:=1)
  simpa only [boys,mul_zero,pow_zero,one_mul,mul_one,smul_eq_mul,mul_pow,neg_mul,mul_assoc] using this
lemma bp (c) : 0<boys 0 c := by
  apply intervalIntegral.intervalIntegral_pos_of_pos (Continuous.intervalIntegrable (by fun_prop) _ _) _ one_pos
  simp [exp_pos]
lemma bd (c m:ℝ) : HasDerivAt (fun m=>m*boys 0 (c*m^2)) (exp (-c*m^2)) m := by
  simp only [bs]
  exact (Continuous.integral_hasStrictDerivAt (f:=fun y=>exp (-c*y^2)) (by fun_prop) 0 m).hasDerivAt
def An (p q d t:ℝ) := √π^3/q*(t/√(q+p*t^2)*boys 0 (p*q*d^2*(t/√(q+p*t^2))^2))
lemma ad {p q:ℝ} (hp:0<p) (hq:0<q) (d t) : HasDerivAt (An p q d) (S q (p*t^2) d) t := by
  have h:0<q+p*t^2 := by positivity
  have k:=sqrt_pos.2 h
  --> k : 0 < √(q + p * t ^ 2)
  have e:=sq_sqrt h.le
  --> e : √(q + p * t ^ 2) ^ 2 = q + p * t ^ 2
  have a := (hasDerivAt_id' t).fun_div ((((hasDerivAt_pow 2 t).const_mul p).const_add q).sqrt h.ne') k.ne'
  --> a : HasDerivAt (fun y => y / √(q + p * y ^ 2)) ((1 * √(q + p * t ^ 2) - t * (p * (↑2 * t ^ (2 - 1)) / (2 * √(q + p * t ^ 2)))) / √(q + p * t ^ 2) ^ 2) t
  refine (((bd (p*q*d^2) _).comp t a).const_mul (√π^3/q)).congr_deriv ?_
  --> ⊢ √π ^ 3 / q * (rexp (-(p * q * d ^ 2) * (t / √(q + p * t ^ 2)) ^ 2) * ((1 * √(q + p * t ^ 2) - t * (p * (↑2 * t ^ (2 - 1)) / (2 * √(q + p * t ^ 2)))) / √(q + p * t ^ 2) ^ 2)) = S q (p * t ^ 2) d
  rw [S,show -(p*q*d^2)*(t/√(q+p*t^2))^2= -(q*(p*t^2)/(q+p*t^2))*d^2 by rw [div_pow,e];ring,sqrt_div pi_pos.le]
  --> ⊢ √π ^ 3 / q * (rexp (-(q * (p * t ^ 2) / (q + p * t ^ 2)) * d ^ 2) * …) = (√π / √(q + p * t ^ 2)) ^ 3 * rexp (-(q * (p * t ^ 2) / (q + p * t ^ 2)) * d ^ 2)
  generalize exp _=z
  --> z : ℝ  ⊢ √π ^ 3 / q * (z * …) = (√π / √(q + p * t ^ 2)) ^ 3 * z
  generalize √(q+p*t^2)=s at *
  --> s : ℝ;  k : 0 < s;  e : s ^ 2 = q + p * t ^ 2
  --> a : HasDerivAt (fun y => y / √(q + p * y ^ 2)) ((1 * s - t * (p * (↑2 * t ^ (2 - 1)) / (2 * s))) / s ^ 2) t
  --> ⊢ √π ^ 3 / q * (z * ((1 * s - t * (p * (↑2 * t ^ (2 - 1)) / (2 * s))) / s ^ 2)) = (√π / s) ^ 3 * z
  norm_num
  --> ⊢ √π ^ 3 / q * (z * ((s - t * (p * (2 * t) / (2 * s))) / s ^ 2)) = (√π / s) ^ 3 * z
  field_simp
  --> ⊢ z * (s ^ 2 - t ^ 2 * p) = q * z
  grind
lemma cg {r:ℝ} (h:0 ≤ r) : ∫t in Set.Ioi (0:ℝ),exp (-t^2*r^2)=√π/2*(1/r) := by
  simp_rw [show ∀t:ℝ,-t^2*r^2= -r^2*t^2 by intro t;/-> t : ℝ -/ ring]
  --> ⊢ ∫ (t : ℝ) in Set.Ioi 0, rexp (-r ^ 2 * t ^ 2) = √π / 2 * (1 / r)
  rw [integral_gaussian_Ioi,sqrt_div pi_pos.le,sqrt_sq h];/-> ⊢ √π / r / 2 = √π / 2 * (1 / r) -/ ring
lemma ci {r:ℝ} (h:0<r) : IntegrableOn (fun t=>exp (-t^2*r^2)) (Set.Ioi 0) := Integrable.of_integral_ne_zero (by rw [cg h.le];/-> ⊢ √π / 2 * (1 / r) ≠ 0 -/ positivity)
lemma IC {q:ℝ} (h:0<q) (A B) : HI (fun x=>G q A x*(1/‖x-B‖)) (2*π/q*boys 0 (q*‖A-B‖^2)) := by
  refine hi ?_ (mul_pos (by positivity) (bp _))
  --> ⊢ ∫ (x : Space), G q A x * (1 / ‖x - B‖) = 2 * π / q * boys 0 (q * ‖A - B‖ ^ 2)
  have l:Tendsto (fun t:ℝ=>t/√(q+1*t^2)) atTop (𝓝 1) := by
    have := ((((tendsto_pow_atTop (α:=ℝ) two_ne_zero).const_div_atTop q).add_const 1).sqrt).inv₀ (by simp)
    --> this : Tendsto (fun x => (√(q / x ^ 2 + 1))⁻¹) atTop (𝓝 (√(0 + 1))⁻¹)
    simp only [zero_add,sqrt_one,inv_one] at this
    --> this : Tendsto (fun x => (√(q / x ^ 2 + 1))⁻¹) atTop (𝓝 1)
    apply this.congr'
    --> ⊢ (fun x => (√(q / x ^ 2 + 1))⁻¹) =ᶠ[atTop] fun t => t / √(q + 1 * t ^ 2)
    filter_upwards [eventually_gt_atTop 0] with t ht
    --> t : ℝ;  ht : 0 < t  ⊢ (√(q / t ^ 2 + 1))⁻¹ = t / √(q + 1 * t ^ 2)
    rw [div_add' _ _ _ (by positivity),sqrt_div (by positivity),sqrt_sq ht.le,inv_div]
  have m := ((bd (1*q*‖A-B‖^2) 1).continuousAt.tendsto.comp l).const_mul (√π^3/q)
  --> m : Tendsto (fun x => √π ^ 3 / q * ((fun m => m * boys 0 (1 * q * ‖A - B‖ ^ 2 * m ^ 2)) ∘ fun t => t / √(q + 1 * t ^ 2)) x) atTop (𝓝 (√π ^ 3 / q * (1 * boys 0 (1 * q * ‖A - B‖ ^ 2 * 1 ^ 2))))
  have d := fun t (_:t∈Set.Ici (0:ℝ))=>ad one_pos h ‖A-B‖ t
  --> d : ∀ t ∈ Set.Ici 0, HasDerivAt (An 1 q ‖A - B‖) (S q (1 * t ^ 2) ‖A - B‖) t
  have i := integrableOn_Ioi_deriv_of_nonneg' d (by intros;unfold S;positivity) m
  --> i : IntegrableOn (fun x => S q (1 * x ^ 2) ‖A - B‖) (Set.Ioi 0) volume
  have v := integral_Ioi_of_hasDerivAt_of_tendsto' d i m
  --> v : ∫ (x : ℝ) in Set.Ioi 0, S q (1 * x ^ 2) ‖A - B‖ = √π ^ 3 / q * (1 * boys 0 (1 * q * ‖A - B‖ ^ 2 * 1 ^ 2)) - An 1 q ‖A - B‖ 0
  have s := fun t:ℝ=>IS (a:=q) (b:=t^2) (by positivity) A B
  --> s : ∀ (t : ℝ), HI (fun x => G q A x * G (t ^ 2) B x) (S q (t ^ 2) ‖A - B‖)
  simp only [one_mul] at i v
  --> i : IntegrableOn (fun x => S q (x ^ 2) ‖A - B‖) (Set.Ioi 0) volume
  --> v : ∫ (x : ℝ) in Set.Ioi 0, S q (x ^ 2) ‖A - B‖ = √π ^ 3 / q * boys 0 (q * ‖A - B‖ ^ 2 * 1 ^ 2) - An 1 q ‖A - B‖ 0
  have w := integral_integral_swap (μ:=volume.restrict (Set.Ioi (0:ℝ))) (ν:=volume) (f:=fun t x=>G q A x*G (t^2) B x) (by
    --> ⊢ Integrable (Function.uncurry fun t x => G q A x * G (t ^ 2) B x) ((volume.restrict (Set.Ioi 0)).prod volume)
    refine (integrable_prod_iff (Continuous.aestronglyMeasurable (by unfold G Function.uncurry;fun_prop))).2 ⟨.of_forall fun t=>(s t).1,?_⟩
    --> ⊢ Integrable (fun x => ∫ (y : Space), ‖Function.uncurry (fun t x => G q A x * G (t ^ 2) B x) (x, y)‖) (volume.restrict (Set.Ioi 0))
    simp only [Function.uncurry,norm_mul,norm_of_nonneg (Gp _ _ _).le,(s _).2];/-> ⊢ Integrable (fun x => S q (x ^ 2) ‖A - B‖) (volume.restrict (Set.Ioi 0)) -/ exact i)
  --> w : ∫ (x : ℝ) in Set.Ioi 0, ∫ (y : Space), G q A y * G (x ^ 2) B y = ∫ (y : Space), ∫ (x : ℝ) in Set.Ioi 0, G q A y * G (x ^ 2) B y
  have c (x) : ∫t in Set.Ioi (0:ℝ),G (t^2) B x=√π/2*(1/‖x-B‖) := cg (norm_nonneg _)
  simp only [(s _).2,v,integral_const_mul,c,mul_left_comm (G q A _)] at w
  --> w : √π ^ 3 / q * boys 0 (q * ‖A - B‖ ^ 2 * 1 ^ 2) - An 1 q ‖A - B‖ 0 = √π / 2 * ∫ (a : Space), G q A a * (1 / ‖a - B‖)
  apply mul_left_cancel₀ (a:=√π/2) (by positivity)
  --> ⊢ √π / 2 * ∫ (x : Space), G q A x * (1 / ‖x - B‖) = √π / 2 * (2 * π / q * boys 0 (q * ‖A - B‖ ^ 2))
  rw [←w,pow_succ,sq_sqrt pi_pos.le];simp [An];/-> ⊢ π * √π / q * boys 0 (q * ‖A - B‖ ^ 2) = √π / 2 * (2 * π / q * boys 0 (q * ‖A - B‖ ^ 2)) -/ ring
lemma IR {p q:ℝ} (hp:0<p) (h:0<q) (A B) : HI (fun x:Space×Space=>G q B x.1*(G p A x.2*(1/‖x.2-x.1‖))) (2*π/p*An p q ‖B-A‖ 1) := by
  have s := fun t:ℝ=>IS (a:=q) (b:=p*t^2) (by positivity) B A
  --> s : ∀ (t : ℝ), HI (fun x => G q B x * G (p * t ^ 2) A x) (S q (p * t ^ 2) ‖B - A‖)
  have c:Continuous fun t=>S q (p*t^2) ‖B-A‖ := by unfold S;/-> ⊢ Continuous fun t => √(π / (q + p * t ^ 2)) ^ 3 * rexp (-(q * (p * t ^ 2) / (q + p * t ^ 2)) * ‖B - A‖ ^ 2) -/ fun_prop (disch:=intros;positivity)
  have w := integral_integral_swap (μ:=volume.restrict (Set.Ioc (0:ℝ) 1)) (ν:=volume) (f:=fun t x=>G q B x*G (p*t^2) A x) (by
    --> ⊢ Integrable (Function.uncurry fun t x => G q B x * G (p * t ^ 2) A x) ((volume.restrict (Set.Ioc 0 1)).prod volume)
    refine (integrable_prod_iff (Continuous.aestronglyMeasurable (by unfold G Function.uncurry;fun_prop))).2 ⟨.of_forall fun t=>(s t).1,?_⟩
    --> ⊢ Integrable (fun x => ∫ (y : Space), ‖Function.uncurry (fun t x => G q B x * G (p * t ^ 2) A x) (x, y)‖) (volume.restrict (Set.Ioc 0 1))
    simp only [Function.uncurry,norm_mul,norm_of_nonneg (Gp _ _ _).le,(s _).2];/-> ⊢ Integrable (fun x => S q (p * x ^ 2) ‖B - A‖) (volume.restrict (Set.Ioc 0 1)) -/ exact c.integrableOn_Ioc)
  --> w : ∫ (x : ℝ) in Set.Ioc 0 1, ∫ (y : Space), G q B y * G (p * x ^ 2) A y = ∫ (y : Space), ∫ (x : ℝ) in Set.Ioc 0 1, G q B y * G (p * x ^ 2) A y
  have e (x) : ∫t in (0:ℝ)..1,G (p*t^2) A x=boys 0 (p*‖A-x‖^2) := by
    simp [G,boys,norm_sub_rev,mul_right_comm]
  simp only [(s _).2,integral_const_mul,←intervalIntegral.integral_of_le zero_le_one,e] at w
  --> w : ∫ (x : ℝ) in 0..1, S q (p * x ^ 2) ‖B - A‖ = ∫ (y : Space), ∫ (x : ℝ) in 0..1, G q B y * G (p * x ^ 2) A y
  rw [intervalIntegral.integral_eq_sub_of_hasDerivAt (fun t _=>ad hp h _ t) (c.intervalIntegrable _ _),show An p q ‖B-A‖ 0=0 by simp [An],sub_zero] at w
  --> w : An p q ‖B - A‖ 1 = ∫ (y : Space), ∫ (x : ℝ) in 0..1, G q B y * G (p * x ^ 2) A y
  have k:HI (fun x=>∫y,G q B x*(G p A y*(1/‖y-x‖))) (2*π/p*An p q ‖B-A‖ 1) :=
    ((hi w.symm (mul_pos (by positivity) (mul_pos (by positivity) (bp _)))).c (2*π/p)).e (fun x=>by rw [intervalIntegral.integral_const_mul,e,integral_const_mul,(IC hp A x).2];ring) rfl
  have i:Integrable (fun x:Space×Space=>G q B x.1*(G p A x.2*(1/‖x.2-x.1‖))) (volume.prod volume) := by
    refine (integrable_prod_iff (Measurable.aestronglyMeasurable (by unfold G;fun_prop))).2 ⟨.of_forall fun x=>((IC hp A x).c (G q B x)).1,?_⟩
    --> ⊢ Integrable (fun x => ∫ (y : Space), ‖G q B (x, y).1 * (G p A (x, y).2 * (1 / ‖(x, y).2 - (x, y).1‖))‖) volume
    simpa only [norm_mul,norm_of_nonneg (Gp _ _ _).le,norm_div,norm_one,norm_norm] using k.1
  exact ⟨i,(integral_prod _ i).trans k.2⟩
def Z (z:ℝ):Space := !₂[0,0,z]
lemma Zn (a b) : ‖Z a-Z b‖=|a-b| := by simp [EuclideanSpace.norm_eq,Z,Fin.sum_univ_three,sqrt_sq_eq_abs]
abbrev X := Fin 19→Space
def ee (i:Fin 19) (k:Fin 3):X := Pi.single i (EuclideanSpace.single k 1)
def u (x) := ∑i∈range 20,oc i*G (oa i) (Z (oz i)) x
def du (k:Fin 3) (x:Space) := ∑i∈range 20,oc i*(G (oa i) (Z (oz i)) x*(-oa i*(2*(x-Z (oz i)) k)))
@[fun_prop] lemma nc (A:Space) {n} : ContDiff ℝ n fun x:Space=>‖x-A‖^2 := (contDiff_id.sub contDiff_const).norm_sq ℝ
@[fun_prop] lemma uc {n} : ContDiff ℝ n u := ContDiff.sum fun i _=>contDiff_const.mul (contDiff_const.mul (nc _)).exp
lemma nd (x A:Space) (k) : HasDerivAt (fun t:ℝ=>‖x+t•EuclideanSpace.single k 1-A‖^2) (2*(x-A) k) 0 := by
  have := ((((hasDerivAt_id' (0:ℝ)).smul_const (EuclideanSpace.single k (1:ℝ))).const_add x).sub_const A).norm_sq
  --> this : HasDerivAt (fun x_1 => ‖x + x_1 • EuclideanSpace.single k 1 - A‖ ^ 2) (2 * inner ℝ (x + 0 • EuclideanSpace.single k 1 - A) (1 • EuclideanSpace.single k 1)) 0
  simpa [EuclideanSpace.inner_single_right] using this
lemma ud (x k) : HasDerivAt (fun t:ℝ=>u (x+t•EuclideanSpace.single k 1)) (du k x) 0 :=
  HasDerivAt.fun_sum fun i _=>(((nd x _ k).const_mul _).exp.const_mul _).congr_deriv (by simp [G])
def ro (x) := u x^2/nm
def Rp (x:X) := ∑i,∑j∈Iio i,1/‖x i-x j‖
def At (x:X) := ∑i,(13*(1/‖x i-Z (zz 0)‖)+6*(1/‖x i-Z (zz 1)‖))
lemma Ve (x) : particles.potential x=Rp x-At x+78/3.747 := by
  have c (i:Fin 19) : (![-1,-1,-1,-1,-1,-1,-1,-1,-1,-1,-1,-1,-1,-1,-1,-1,-1,-1,-1] i:ℝ)= -1 := by fin_cases i <;> rfl
  have n:nuclei=[(13,Z (zz 0)),(6,Z (zz 1))] := rfl
  simp only [particles,moving,c,n,Rp,At,←sum_sub_distrib]
  --> ⊢ ∑ x_1, (∑ x_2 < x_1, -1 * -1 / ‖x x_1 - x x_2‖ + (List.map (fun n => -1 * n.1 / ‖x x_1 - n.2‖) [(13, Z (zz 0)), (6, Z (zz 1))]).sum) + nuclearRepulsion [(13, Z (zz 0)), (6, Z (zz 1))] = ∑ x_1, (∑ j < x_1, 1 / ‖x x_1 - x j‖ - (13 * (1 / ‖x x_1 - Z (zz 0)‖) + 6 * (1 / ‖x x_1 - Z (zz 1)‖))) + 78 / 3.747
  congr 1
  --> ⊢ ∑ x_1, (∑ x_2 < x_1, -1 * -1 / ‖x x_1 - x x_2‖ + (List.map (fun n => -1 * n.1 / ‖x x_1 - n.2‖) [(13, Z (zz 0)), (6, Z (zz 1))]).sum) = ∑ x_1, (∑ j < x_1, 1 / ‖x x_1 - x j‖ - (13 * (1 / ‖x x_1 - Z (zz 0)‖) + 6 * (1 / ‖x x_1 - Z (zz 1)‖)))
  · apply sum_congr rfl;intros;simp;/-> x✝ : Fin 19;  a✝ : x✝ ∈ univ  ⊢ ∑ x_1 < x✝, ‖x x✝ - x x_1‖⁻¹ + (-13 / ‖x x✝ - Z (zz 0)‖ + -6 / ‖x x✝ - Z (zz 1)‖) = ∑ x_1 < x✝, ‖x x✝ - x x_1‖⁻¹ - (13 * ‖x x✝ - Z (zz 0)‖⁻¹ + 6 * ‖x x✝ - Z (zz 1)‖⁻¹) -/ ring
  --> ⊢ nuclearRepulsion [(13, Z (zz 0)), (6, Z (zz 1))] = 78 / 3.747
  · norm_num [nuclearRepulsion,Zn,zz]
lemma Ke (f x) : kinetic particles.mass f x=∑i,∑k,fderiv ℝ f x (ee i k)^2/2 := by
  have c (i) : particles.mass i=1 := by fin_cases i <;> rfl
  simp only [kinetic,c,ee,mul_one]
def P (x:X) := ∏i,u (x i)/√nm
@[fun_prop] lemma Pc {n} : ContDiff ℝ n P := contDiff_prod fun i _=>by fun_prop
lemma Pd (x i k) : fderiv ℝ P x (ee i k)=du k (x i)/√nm*∏j∈univ.erase i,u (x j)/√nm := by
  refine (((Pc (n:=1)).differentiable one_ne_zero x).hasFDerivAt.hasLineDerivAt (ee i k)).unique ?_
  --> ⊢ HasLineDerivAt ℝ P (du k (x i) / √nm * ∏ j ∈ univ.erase i, u (x j) / √nm) x (ee i k)
  refine (((ud (x i) k).div_const _).mul_const _).congr_of_eventuallyEq (.of_forall fun t=>?_)
  --> t : ℝ
  --> ⊢ (fun t => P (x + t • ee i k)) t = (fun y => u (x i + y • EuclideanSpace.single k 1) / √nm * ∏ j ∈ univ.erase i, u (x j) / √nm) t
  dsimp only [P];rw [←mul_prod_erase _ _ (mem_univ i)]
  --> ⊢ u ((x + t • ee i k) i) / √nm * ∏ x_1 ∈ univ.erase i, u ((x + t • ee i k) x_1) / √nm = u (x i + t • EuclideanSpace.single k 1) / √nm * ∏ j ∈ univ.erase i, u (x j) / √nm
  refine congrArg₂ _ (by simp [ee]) (prod_congr rfl fun j h=>by simp [ee,ne_of_mem_erase h])
lemma cut {k v b} (N:HI (fun x=>P x^2) 1) (K:HI (kinetic particles.mass P) k) (V:HI (fun x=>particles.potential x*P x^2) v) (h:k+v<b) : ∃f,particles.IsState f ∧ particles.energy f<b := by
  let B:ContDiffBump (0:Space):=⟨1,2,one_pos,one_lt_two⟩
  obtain ⟨c,cc,cs,c0,sy⟩:∃c:X→ℝ,ContDiff ℝ (⊤:ℕ∞) c ∧ HasCompactSupport c ∧ c 0=1 ∧ ∀(e:Equiv.Perm (Fin 19)) x,c (x∘e)=c x := by
    refine ⟨fun x=>∏i,B (x i),contDiff_prod fun i _=>B.contDiff.comp (by fun_prop),.intro (isCompact_univ_pi fun _=>B.hasCompactSupport) fun x h=>?_,prod_eq_one fun _ _=>B.one_of_mem_closedBall (by simp [B]),fun e x=>e.prod_comp univ (fun i=>B (x i)) (by simp)⟩
    --> x : X;  h : x ∉ Set.univ.pi fun x => tsupport ↑B  ⊢ ∏ i, ↑B (x i) = 0
    obtain ⟨i,h⟩:=not_forall.1 (mt Set.mem_univ_pi.2 h)
    --> i : Fin 19;  h : x i ∉ tsupport ↑B
    exact prod_eq_zero (mem_univ i) (image_eq_zero_of_notMem_tsupport h)
  have c1:=cc.continuous
  --> c1 : Continuous c
  have c2:=cc.continuous_fderiv (by simp)
  --> c2 : Continuous (fderiv ℝ c)
  have p1:=(Pc (n:=1)).continuous
  --> p1 : Continuous P
  have p2:=(Pc (n:=1)).continuous_fderiv (by simp)
  --> p2 : Continuous (fderiv ℝ P)
  have L (g w:X→ℝ) (a:Continuous g) (z:∀x,c x=0→fderiv ℝ c x=0→ g x=0) {v} (H:HI w v) : ∃J:ℝ→ℝ,Continuous J ∧ J 0=g 0*v ∧ ∀t,HI (fun x=>g (t•x)*w x) (J t) := by
    obtain ⟨C,l⟩:=a.bounded_above_of_compact_support (.intro cs fun x k=>z x (image_eq_zero_of_notMem_tsupport k) (fderiv_of_notMem_tsupport ℝ k))
    --> C : ℝ;  l : ∀ (x : X), ‖g x‖ ≤ C
    have I (t:ℝ) : Integrable fun x=>g (t•x)*w x := H.1.bdd_mul (Continuous.aestronglyMeasurable (by fun_prop)) (.of_forall fun x=>l _)
    exact ⟨fun t=>∫x,g (t•x)*w x,continuous_of_dominated (fun t=>(I t).1) (fun t=>.of_forall fun x=>by rw [norm_mul];exact mul_le_mul_of_nonneg_right (l _) (norm_nonneg _)) (H.1.norm.const_mul C) (.of_forall fun x=>by fun_prop),by simp [integral_const_mul,H.2],fun t=>⟨I t,rfl⟩⟩
  obtain ⟨n,n1,n0,hn⟩:=L (fun x=>c x^2) _ (by fun_prop) (by simp +contextual) N
  --> n : ℝ → ℝ;  n1 : Continuous n;  n0 : n 0 = c 0 ^ 2 * 1
  --> hn : ∀ (t : ℝ), HI (fun x => c (t • x) ^ 2 * P x ^ 2) (n t)
  obtain ⟨a,a1,a0,ha⟩:=L (fun x=>c x^2) _ (by fun_prop) (by simp +contextual) K
  --> a : ℝ → ℝ;  a1 : Continuous a;  a0 : a 0 = c 0 ^ 2 * k
  --> ha : ∀ (t : ℝ), HI (fun x => c (t • x) ^ 2 * kinetic particles.mass P x) (a t)
  obtain ⟨w,w1,w0,hw⟩:=L (fun x=>c x^2) _ (by fun_prop) (by simp +contextual) V
  --> w : ℝ → ℝ;  w1 : Continuous w;  w0 : w 0 = c 0 ^ 2 * v
  --> hw : ∀ (t : ℝ), HI (fun x => c (t • x) ^ 2 * (particles.potential x * P x ^ 2)) (w t)
  obtain ⟨d,d1,_,hd⟩:=L (fun x=>∑i,∑k,fderiv ℝ c x (ee i k)^2/2) _ (by fun_prop) (by simp +contextual) N
  --> d : ℝ → ℝ;  d1 : Continuous d;  left✝ : d 0 = (∑ i, ∑ k, (fderiv ℝ c 0) (ee i k) ^ 2 / 2) * 1
  --> hd : ∀ (t : ℝ), HI (fun x => (∑ i, ∑ k, (fderiv ℝ c (t • x)) (ee i k) ^ 2 / 2) * P x ^ 2) (d t)
  have e1:∀ᶠt in 𝓝 0,0<n t := continuousAt_const.eventually_lt n1.continuousAt (by simp [n0,c0])
  have e2:∀ᶠt in 𝓝 0,(1+t)*a t+(t+t^2)*d t+w t<n t*b := ContinuousAt.eventually_lt (by fun_prop) (by fun_prop) (by simpa [n0,a0,w0,c0])
  obtain ⟨t,tp,np,l⟩:=(e1.and e2).exists_gt
  --> t : ℝ;  tp : 0 < t;  np : 0 < n t;  l : (1 + t) * a t + (t + t ^ 2) * d t + w t < n t * b
  obtain ⟨z,hz⟩:∃z:ℝ,z^2=(n t)⁻¹:=⟨_,sq_sqrt (by positivity)⟩
  let f:=fun x=>z*(c (t•x)*P x)
  have fc:ContDiff ℝ (⊤:ℕ∞) f := by fun_prop
  have fs:HasCompactSupport f := ((cs.comp_smul tp.ne').mul_right (f':=P)).mul_left (f:=fun _=>z)
  have fd (x v) : fderiv ℝ f x v=z*(c (t•x)*fderiv ℝ P x v+P x*(t*fderiv ℝ c (t•x) v)) := by
    have:HasFDerivAt f _ x:=(((cc.differentiable (by simp) _).hasFDerivAt.comp x ((hasFDerivAt_id (𝕜:=ℝ) x).const_smul t)).mul ((Pc (n:=1)).differentiable one_ne_zero x).hasFDerivAt).const_mul z
    --> this : HasFDerivAt f (z • ((c ∘ (t • id)) x • fderiv ℝ P x + P x • fderiv ℝ c ((t • id) x) ∘SL (t • ContinuousLinearMap.id ℝ X))) x
    rw [this.fderiv];/-> ⊢ (z • ((c ∘ (t • id)) x • fderiv ℝ P x + P x • fderiv ℝ c ((t • id) x) ∘SL (t • ContinuousLinearMap.id ℝ X))) v = … -/ simp [mul_add]
  refine ⟨f,⟨fc,fs,fun i j _ _ x=>?_,(((hn t).c (z^2)).e (fun x=>by unfold f;ring) (by rw [hz,inv_mul_cancel₀ np.ne'])).2⟩,?_⟩
  --> i j : Fin 19;  x✝¹ : i ≠ j
  --> x✝ : ![0, 0, 0, 0, 0, 0, 0, 0, 0, 0, 0, 0, 0, 0, 0, 0, 0, 0, 0] i = ![0, 0, 0, 0, 0, 0, 0, 0, 0, 0, 0, 0, 0, 0, 0, 0, 0, 0, 0] j
  --> x : Fin 19 → Space
  --> ⊢ f (x ∘ ⇑(Equiv.swap i j)) = if ![0, 0, 0, 0, 0, 0, 0, 0, 0, 0, 0, 0, 0, 0, 0, 0, 0, 0, 0] i ∈ [0] then f x else -f x
  · rw [if_pos (by clear * -;revert i;/-> ⊢ ∀ (i : Fin 19), ![0, 0, 0, 0, 0, 0, 0, 0, 0, 0, 0, 0, 0, 0, 0, 0, 0, 0, 0] i ∈ [0] -/ decide)]
    --> ⊢ f (x ∘ ⇑(Equiv.swap i j)) = f x
    exact congrArg (z*·) (congrArg₂ _ (sy _ (t•x)) (Equiv.prod_comp (Equiv.swap i j) fun i=>u (x i)/√nm))
  --> ⊢ particles.energy f < b
  have f2:=fc.continuous_fderiv (by simp)
  --> f2 : Continuous (fderiv ℝ f)
  have I:Integrable fun x=>∑i,∑k,fderiv ℝ f x (ee i k)^2/2 := Continuous.integrable_of_hasCompactSupport (by clear_value f;fun_prop) (.intro fs fun x k=>by simp [fderiv_of_notMem_tsupport ℝ k])
  have E:particles.energy f=_:=((HI.add ⟨I,rfl⟩ ((hw t).c (z^2))).e (fun x=>by rw [Ke];congr 1;unfold f;ring) rfl).2
  --> E : particles.energy f = (∫ (x : X), ∑ i, ∑ k, (fderiv ℝ f x) (ee i k) ^ 2 / 2) + z ^ 2 * w t
  have U:=HI.le ⟨I,rfl⟩ ((((ha t).c (1+t)).add ((hd t).c (t+t^2))).c (z^2)) fun x=>by
    --> x : X
    --> ⊢ ∑ i, ∑ k, (fderiv ℝ f x) (ee i k) ^ 2 / 2 ≤ z ^ 2 * ((1 + t) * (c (t • x) ^ 2 * kinetic particles.mass P x) + (t + t ^ 2) * ((∑ i, ∑ k, (fderiv ℝ c (t • x)) (ee i k) ^ 2 / 2) * P x ^ 2))
    simp only [Ke,sum_mul,mul_sum,←sum_add_distrib,fd]
    --> ⊢ ∑ x_1, ∑ x_2, (z * (c (t • x) * (fderiv ℝ P x) (ee x_1 x_2) + P x * (t * (fderiv ℝ c (t • x)) (ee x_1 x_2)))) ^ 2 / 2 ≤ ∑ x_1, ∑ i, z ^ 2 * ((1 + t) * (c (t • x) ^ 2 * ((fderiv ℝ P x) (ee x_1 i) ^ 2 / 2)) + (t + t ^ 2) * ((fderiv ℝ c (t • x)) (ee x_1 i) ^ 2 / 2 * P x ^ 2))
    refine sum_le_sum fun i _=>sum_le_sum fun k _=>?_
    --> K : HI (kinetic particles.mass P) k✝;  h : k✝ + v < b;  a0 : a 0 = c 0 ^ 2 * k✝;  i : Fin 19
    --> x✝¹ : i ∈ univ;  k : Fin 3;  x✝ : k ∈ univ
    --> ⊢ (z * (c (t • x) * (fderiv ℝ P x) (ee i k) + P x * (t * (fderiv ℝ c (t • x)) (ee i k)))) ^ 2 / 2 ≤ z ^ 2 * ((1 + t) * (c (t • x) ^ 2 * ((fderiv ℝ P x) (ee i k) ^ 2 / 2)) + (t + t ^ 2) * ((fderiv ℝ c (t • x)) (ee i k) ^ 2 / 2 * P x ^ 2))
    linarith [mul_nonneg tp.le (sq_nonneg (z*(c (t•x)*fderiv ℝ P x (ee i k)-P x*fderiv ℝ c (t•x) (ee i k))))]
  --> U : ∫ (x : X), ∑ i, ∑ k, (fderiv ℝ f x) (ee i k) ^ 2 / 2 ≤ z ^ 2 * ((1 + t) * a t + (t + t ^ 2) * d t)
  rw [←inv_mul_lt_iff₀ np,←hz] at l
  --> l : z ^ 2 * ((1 + t) * a t + (t + t ^ 2) * d t + w t) < b
  linarith
section
variable (F:Facts)
include F
lemma op {i} (h:i∈range 20) : 0<oa i := by linarith [(F.1 i (mem_range.1 h)).1]
lemma pp {i} (h:i∈range 400) : 0<pa i := add_pos (op F (by simp at *;omega)) (op F (by simp;/-> ⊢ i % 20 < 20 -/ omega))
lemma up (x) : 0<u x := sum_pos (fun i h=>mul_pos (F.1 i (mem_range.1 h)).2 (Gp ..)) (by simp)
lemma rp (x) : 0 ≤ ro x := div_nonneg (sq_nonneg _) F.2.1.1.le
lemma roe (x) : ro x=∑i∈range 400,pc i/nm*G (pa i) (Z (pz i)) x := by
  rw [ro,u,sq,sum_mul_sum,←sum_product',sum_div];symm
  --> ⊢ … = ∑ i ∈ range 20 ×ˢ range 20, oc i.1 * G (oa i.1) (Z (oz i.1)) x * (oc i.2 * G (oa i.2) (Z (oz i.2)) x) / nm
  refine sum_nbij' (fun i=>(i/20,i%20)) (fun p=>p.1*20+p.2) (by simp;omega) (by simp;omega) (by simp;omega) (by simp;omega) fun i h=>?_
  --> i : ℕ;  h : i ∈ range 400
  --> ⊢ pc i / nm * G (pa i) (Z (pz i)) x = oc (i / 20, i % 20).1 * G (oa (i / 20, i % 20).1) (Z (oz (i / 20, i % 20).1)) x * (oc (i / 20, i % 20).2 * G (oa (i / 20, i % 20).2) (Z (oz (i / 20, i % 20).2)) x) / nm
  dsimp only
  --> ⊢ pc i / nm * G (pa i) (Z (pz i)) x = oc (i / 20) * G (oa (i / 20)) (Z (oz (i / 20))) x * (oc (i % 20) * G (oa (i % 20)) (Z (oz (i % 20))) x) / nm
  rw [mul_mul_mul_comm,GG (pp F h),Zn]
  --> ⊢ pc i / nm * G (pa i) (Z (pz i)) x = oc (i / 20) * oc (i % 20) * (rexp (-(oa (i / 20) * oa (i % 20) / (oa (i / 20) + oa (i % 20))) * |oz (i / 20) - oz (i % 20)| ^ 2) * G (oa (i / 20) + oa (i % 20)) ((oa (i / 20) + oa (i % 20))⁻¹ • (oa (i / 20) • Z (oz (i / 20)) + oa (i % 20) • Z (oz (i % 20)))) x) / nm
  have e (a b c d:ℝ) : (a+b)⁻¹•(a•Z c+b•Z d)=Z ((a*c+b*d)/(a+b)) := by ext k;fin_cases k <;> simp [Z];/-> ⊢ (a + b)⁻¹ * (a * c) + (a + b)⁻¹ * (b * d) = (a * c + b * d) / (a + b) -/ ring
  rw [e];unfold pc pz pa;ring
lemma r1 : HI ro 1 := (hs _ fun i h=>(IG (pp F h) _).c _).e (fun x=>(roe F x).symm) (by simp only [div_mul_eq_mul_div,←sum_div];/-> ⊢ (∑ i ∈ range 400, pc i * √(π / pa i) ^ 3) / nm = 1 -/ exact div_self F.2.1.1.ne')
lemma ra (z) : HI (fun x=>ro x*(1/‖x-Z z‖)) (att z) :=
  (hs _ fun i h=>(IC (pp F h) (Z (pz i)) (Z z)).c (pc i/nm)).e (fun x=>by simp only [roe F,sum_mul,mul_assoc]) (by simp only [Zn,att])
lemma rr : HI (fun x:Space×Space=>ro x.1*ro x.2*(1/‖x.1-x.2‖)) rep :=
  (hs _ fun i h=>hs _ fun j k=>(IR (pp F h) (pp F k) (Z (pz i)) (Z (pz j))).c (pc i/nm*(pc j/nm))).e (fun x=>by
    --> ⊢ ∑ i ∈ range 400, ∑ i_1 ∈ range 400, pc i / nm * (pc i_1 / nm) * (G (pa i_1) (Z (pz i_1)) x.1 * (G (pa i) (Z (pz i)) x.2 * (1 / ‖x.2 - x.1‖))) = ro x.1 * ro x.2 * (1 / ‖x.1 - x.2‖)
    rw [mul_comm (ro _),roe F,roe F,sum_mul_sum,norm_sub_rev x.1];simp only [sum_mul]
    --> ⊢ … = ∑ x_1 ∈ range 400, ∑ i ∈ range 400, pc x_1 / nm * G (pa x_1) (Z (pz x_1)) x.2 * (pc i / nm * G (pa i) (Z (pz i)) x.1) * (1 / ‖x.2 - x.1‖)
    exact sum_congr rfl fun _ _=>sum_congr rfl fun _ _=>by ring) (by simp only [Zn,An,rep,one_pow,mul_one])
lemma rk : ∃v ≤ kin,HI (fun x=>∑k,du k x^2/2) v := by
  have a:=fun i (h:i∈range 20)=>F.1 i (mem_range.1 h)
  --> a : ∀ i ∈ range 20, 1 / 1000000 < oa i ∧ 0 < oc i
  have H:=hs _ fun i h=>hs _ fun j k=>((IS (add_pos (sub_pos.2 (a i h).1) (sub_pos.2 (a j k).1)) (Z (oz i)) (Z (oz j))).sub (IS (add_pos (op F h) (op F k)) (Z (oz i)) (Z (oz j)))).c (oc i*oc j*oa i*oa j*1000000)
  --> H : HI (fun x => ∑ i ∈ range 20, ∑ i_1 ∈ range 20, oc i * oc i_1 * oa i * oa i_1 * 1000000 * (G (oa i - 1 / 1000000) (Z (oz i)) x * G (oa i_1 - 1 / 1000000) (Z (oz i_1)) x - G (oa i) (Z (oz i)) x * G (oa i_1) (Z (oz i_1)) x)) (∑ i ∈ range 20, ∑ i_1 ∈ range 20, oc i * oc i_1 * oa i * oa i_1 * 1000000 * (S (oa i - 1 / 1000000) (oa i_1 - 1 / 1000000) ‖Z (oz i) - Z (oz i_1)‖ - S (oa i) (oa i_1) ‖Z (oz i) - Z (oz i_1)‖))
  simp only [Zn] at H
  --> H : HI … (∑ x ∈ range 20, ∑ x_1 ∈ range 20, oc x * oc x_1 * oa x * oa x_1 * 1000000 * (S (oa x - 1 / 1000000) (oa x_1 - 1 / 1000000) |oz x - oz x_1| - S (oa x) (oa x_1) |oz x - oz x_1|))
  have L {g} (h:HI g kin) (l:∀x,∑k,du k x^2/2 ≤ g x) : ∃v ≤ kin,HI (fun x=>∑k,du k x^2/2) v := by
    have i:Integrable fun x=>∑k,du k x^2/2 := h.1.mono' (Continuous.aestronglyMeasurable (by unfold du G;fun_prop)) (.of_forall fun x=>by rw [norm_of_nonneg (by positivity)];/-> x : Space  ⊢ ∑ k, du k x ^ 2 / 2 ≤ g x -/ exact l x)
    exact ⟨_,HI.le ⟨i,rfl⟩ h l,i,rfl⟩
  refine L H fun x=>?_
  --> x : Space
  --> ⊢ ∑ k, du k x ^ 2 / 2 ≤ ∑ i ∈ range 20, ∑ i_1 ∈ range 20, oc i * oc i_1 * oa i * oa i_1 * 1000000 * (G (oa i - 1 / 1000000) (Z (oz i)) x * G (oa i_1 - 1 / 1000000) (Z (oz i_1)) x - G (oa i) (Z (oz i)) x * G (oa i_1) (Z (oz i_1)) x)
  simp only [sq,du,sum_mul_sum,sum_div]
  --> ⊢ ∑ x_1, ∑ x_2 ∈ range 20, ∑ i ∈ range 20, oc x_2 * (G (oa x_2) (Z (oz x_2)) x * (-oa x_2 * (2 * (x - Z (oz x_2)).ofLp x_1))) * (oc i * (G (oa i) (Z (oz i)) x * (-oa i * (2 * (x - Z (oz i)).ofLp x_1)))) / 2 ≤ …
  rw [sum_comm];refine sum_le_sum fun i h=>?_
  --> i : ℕ;  h : i ∈ range 20
  --> ⊢ ∑ x_1, ∑ i_1 ∈ range 20, oc i * … * (oc i_1 * (G (oa i_1) (Z (oz i_1)) x * (-oa i_1 * (2 * (x - Z (oz i_1)).ofLp x_1)))) / 2 ≤ …
  rw [sum_comm];refine sum_le_sum fun j k=>?_
  --> j : ℕ;  k : j ∈ range 20
  --> ⊢ ∑ x_1, … * (oc j * (G (oa j) (Z (oz j)) x * (-oa j * (2 * (x - Z (oz j)).ofLp x_1)))) / 2 ≤ oc i * oc j * oa i * oa j * 1000000 * (G (oa i - 1 / 1000000) (Z (oz i)) x * G (oa j - 1 / 1000000) (Z (oz j)) x - G (oa i) (Z (oz i)) x * G (oa j) (Z (oz j)) x)
  generalize Z (oz i)=A,Z (oz j)=B
  --> A B : Space
  --> ⊢ ∑ x_1, oc i * (G (oa i) A x * (-oa i * (2 * (x - A).ofLp x_1))) * (oc j * (G (oa j) B x * (-oa j * (2 * (x - B).ofLp x_1)))) / 2 ≤ oc i * oc j * oa i * oa j * 1000000 * (G (oa i - 1 / 1000000) A x * G (oa j - 1 / 1000000) B x - G (oa i) A x * G (oa j) B x)
  have e:G (oa i-1/1000000) A x*G (oa j-1/1000000) B x=G (oa i) A x*G (oa j) B x*exp ((‖x-A‖^2+‖x-B‖^2)/1000000) := by simp only [G,←exp_add];congr 1;/-> ⊢ -(oa i - 1 / 1000000) * ‖x - A‖ ^ 2 + -(oa j - 1 / 1000000) * ‖x - B‖ ^ 2 = -oa i * ‖x - A‖ ^ 2 + -oa j * ‖x - B‖ ^ 2 + (‖x - A‖ ^ 2 + ‖x - B‖ ^ 2) / 1000000 -/ ring
  rw [e,Fin.sum_univ_three]
  generalize x-A=v,x-B=w
  --> v w : Space  ⊢ (long)
  have l:2*(v 0*w 0+v 1*w 1+v 2*w 2) ≤ 1000000*(exp ((‖v‖^2+‖w‖^2)/1000000)-1) := by
    linarith [add_one_le_exp ((‖v‖^2+‖w‖^2)/1000000),ns v,ns w,sq_nonneg (v 0-w 0),sq_nonneg (v 1-w 1),sq_nonneg (v 2-w 2)]
  linarith [mul_le_mul_of_nonneg_left l (mul_pos (mul_pos (mul_pos (a i h).2 (a j k).2) (mul_pos (op F h) (op F k))) (mul_pos (Gp (oa i) A x) (Gp (oa j) B x))).le]
lemma us (x) : (u x/√nm)^2=ro x := by rw [div_pow,sq_sqrt F.2.1.1.le,ro]
lemma Ps (x) : P x^2=∏i,ro (x i) := by simp only [P,←prod_pow,us F]
lemma m1 {f:Space→ℝ} {v} (h:HI f v) (i) : HI (fun x:X=>f (x i)*∏j∈univ.erase i,ro (x j)) v := by
  let g:=fun j=>if j=i then f else ro
  have k (j) : HI (g j) (if j=i then v else 1) := by unfold g;split_ifs;/-> h✝ : j = i  ⊢ HI f v -/ exacts [h,r1 F]
  refine HI.e (f:=fun x:X=>∏j,g j (x j)) ⟨Integrable.fintype_prod fun j=>(k j).1,integral_fintype_prod_volume_eq_prod g⟩ (fun x=>?_) (by simp [(k _).2])
  --> x : X  ⊢ ∏ j, g j (x j) = f (x i) * ∏ j ∈ univ.erase i, ro (x j)
  rw [←mul_prod_erase _ _ (mem_univ i)]
  --> ⊢ g i (x i) * ∏ x_1 ∈ univ.erase i, g x_1 (x x_1) = f (x i) * ∏ j ∈ univ.erase i, ro (x j)
  exact congrArg₂ _ (by simp [g]) (prod_congr rfl fun j h=>by simp [g,ne_of_mem_erase h])
lemma P1 : HI (fun x=>P x^2) 1 := (m1 F (r1 F) 0).e (fun x=>by rw [Ps F,←mul_prod_erase _ _ (mem_univ 0)]) rfl
lemma PA : HI (fun x=>At x*P x^2) (19*(13*att (zz 0)+6*att (zz 1))) :=
  (hs univ fun i _=>m1 F (((ra F (zz 0)).c 13).add ((ra F (zz 1)).c 6)) i).e (fun x=>by
    --> ⊢ ∑ i, (13 * (ro (x i) * (1 / ‖x i - Z (zz 0)‖)) + 6 * (ro (x i) * (1 / ‖x i - Z (zz 1)‖))) * ∏ j ∈ univ.erase i, ro (x j) = At x * P x ^ 2
    rw [At,sum_mul];refine sum_congr rfl fun i h=>?_
    --> i : Fin 19;  h : i ∈ univ  ⊢ … = (13 * (1 / ‖x i - Z (zz 0)‖) + 6 * (1 / ‖x i - Z (zz 1)‖)) * P x ^ 2
    rw [Ps F,←mul_prod_erase _ _ h];ring) (by rw [sum_const];/-> ⊢ #univ • (13 * att (zz 0) + 6 * att (zz 1)) = 19 * (13 * att (zz 0) + 6 * att (zz 1)) -/ simp only [card_fin,nsmul_eq_mul,Nat.cast_ofNat])
lemma m2 {i j:Fin 19} (h:i≠j) : HI (fun x:X=>1/‖x i-x j‖*P x^2) rep := by
  refine hi ?_ F.2.1.2.1
  --> ⊢ ∫ (x : X), 1 / ‖x i - x j‖ * P x ^ 2 = rep
  have m:Measurable ro := by unfold ro u G;/-> ⊢ Measurable fun x => (∑ i ∈ range 20, oc i * rexp (-oa i * ‖x - Z (oz i)‖ ^ 2)) ^ 2 / nm -/ fun_prop
  let μ:Measure Space:=volume.withDensity fun x=>.ofReal (ro x)
  have a (s) (h:MeasurableSet s) : μ s=.ofReal (∫x in s,ro x) := by
    rw [withDensity_apply _ h,ofReal_integral_eq_lintegral_ofReal (r1 F).1.restrict (.of_forall (rp F))]
  have:IsProbabilityMeasure μ := ⟨by simp [a _ .univ,(r1 F).2]⟩
  have e:Measure.pi (fun _:Fin 19=>μ)=volume.withDensity fun x=>.ofReal (P x^2) := by
    refine Measure.pi_eq fun s h=>?_
    --> s : Fin 19 → Set Space;  h : ∀ (i : Fin 19), MeasurableSet (s i)
    --> ⊢ (volume.withDensity fun x => ENNReal.ofReal (P x ^ 2)) (Set.univ.pi s) = ∏ i, μ (s i)
    rw [withDensity_apply _ (.univ_pi h),←ofReal_integral_eq_lintegral_ofReal (P1 F).1.restrict (.of_forall fun _=>sq_nonneg _)]
    --> ⊢ ENNReal.ofReal (∫ (x : X) in Set.univ.pi s, P x ^ 2) = ∏ i, μ (s i)
    simp only [Ps F,a _ (h _)]
    --> ⊢ ENNReal.ofReal (∫ (x : X) in Set.univ.pi s, ∏ i, ro (x i)) = ∏ x, ENNReal.ofReal (∫ (x : Space) in s x, ro x)
    rw [volume_pi,Measure.restrict_pi_pi,integral_fintype_prod_eq_prod (fun _=>ro),ENNReal.ofReal_prod_of_nonneg fun _ _=>integral_nonneg (rp F)]
  --> e : (Measure.pi fun x => μ) = volume.withDensity fun x => ENNReal.ofReal (P x ^ 2)
  have I:=(ProbabilityTheory.iIndepFun_pi (μ:=fun _:Fin 19=>μ) (X:=fun _ x=>x) fun _=>aemeasurable_id).indepFun h
  --> I : ProbabilityTheory.IndepFun (fun ω => ω i) (fun ω => ω j) (Measure.pi fun x => μ)
  rw [ProbabilityTheory.indepFun_iff_map_prod_eq_prod_map_map (measurable_pi_apply i).aemeasurable (measurable_pi_apply j).aemeasurable] at I
  --> I : Measure.map (fun ω => (ω i, ω j)) (Measure.pi fun x => μ) = (Measure.map (fun f => f i) (Measure.pi fun x => μ)).prod (Measure.map (fun f => f j) (Measure.pi fun x => μ))
  have v (i:Fin 19) : (Measure.pi fun _=>μ).map (fun x:X=>x i)=μ := (measurePreserving_eval _ i).map_eq
  --> v : ∀ (i : Fin 19), Measure.map (fun x => x i) (Measure.pi fun x => μ) = μ
  rw [v,v,e] at I
  --> I : Measure.map (fun ω => (ω i, ω j)) (volume.withDensity fun x => ENNReal.ofReal (P x ^ 2)) = μ.prod μ
  have J:=congrArg (fun ν=>∫x:Space×Space,1/‖x.1-x.2‖ ∂ν) I
  --> J : ∫ (x : Space × Space), 1 / ‖x.1 - x.2‖ ∂Measure.map (fun ω => (ω i, ω j)) (volume.withDensity fun x => ENNReal.ofReal (P x ^ 2)) = ∫ (x : Space × Space), 1 / ‖x.1 - x.2‖ ∂μ.prod μ
  have mp:=(Pc (n:=0)).continuous.measurable
  --> mp : Measurable P
  dsimp only [μ] at J
  --> J : … = ∫ (x : Space × Space), 1 / ‖x.1 - x.2‖ ∂(volume.withDensity fun x => ENNReal.ofReal (ro x)).prod (volume.withDensity fun x => ENNReal.ofReal (ro x))
  rw [integral_map (Measurable.aemeasurable (by fun_prop)) (Measurable.aestronglyMeasurable (by fun_prop)),prod_withDensity (by fun_prop) (by fun_prop),integral_withDensity_eq_integral_toReal_smul (by fun_prop) (.of_forall fun _=>by finiteness),integral_withDensity_eq_integral_toReal_smul (by fun_prop) (.of_forall fun _=>by finiteness)] at J
  --> J : ∫ (x : Fin 19 → Space), (ENNReal.ofReal (P x ^ 2)).toReal • (1 / ‖(x i, x j).1 - (x i, x j).2‖) ∂volume = ∫ (x : Space × Space), (ENNReal.ofReal (ro x.1) * ENNReal.ofReal (ro x.2)).toReal • (1 / ‖x.1 - x.2‖) ∂volume.prod volume
  simp only [ENNReal.toReal_mul,ENNReal.toReal_ofReal (rp F _),ENNReal.toReal_ofReal (sq_nonneg _),smul_eq_mul,mul_comm (P _^2)] at J
  --> J : ∫ (x : Fin 19 → Space), 1 / ‖x i - x j‖ * P x ^ 2 ∂volume = ∫ (x : Space × Space), ro x.1 * ro x.2 * (1 / ‖x.1 - x.2‖) ∂volume.prod volume
  exact J.trans (rr F).2
lemma PR : HI (fun x=>Rp x*P x^2) (171*rep) :=
  (hs univ fun i _=>hs (Iio i) fun j h=>m2 F (mem_Iio.1 h).ne').e (fun x=>by simp only [Rp,sum_mul]) (by simp only [sum_const,Fin.card_Iio,←sum_smul];rw [show ∑i:Fin 19,i.val=171 by decide];/-> ⊢ 171 • rep = 171 * rep -/ simp)
lemma upper {b} (hb:19*(kin/nm)+171*rep-19*(13*att (zz 0)+6*att (zz 1))+78/3.747<b) : ∃f,particles.IsState f ∧ particles.energy f<b := by
  obtain ⟨v,hv,H⟩:=rk F
  --> v : ℝ;  hv : v ≤ kin;  H : HI (fun x => ∑ k, du k x ^ 2 / 2) v
  have K:HI (kinetic particles.mass P) (19*(v/nm)) := (hs univ fun i _=>m1 F (H.c (1/nm)) i).e (fun x=>by
    --> x : X
    --> ⊢ ∑ i, (1 / nm * ∑ k, du k (x i) ^ 2 / 2) * ∏ j ∈ univ.erase i, ro (x j) = kinetic particles.mass P x
    rw [Ke];refine sum_congr rfl fun i _=>?_
    --> i : Fin 19;  x✝ : i ∈ univ
    --> ⊢ (1 / nm * ∑ k, du k (x i) ^ 2 / 2) * ∏ j ∈ univ.erase i, ro (x j) = ∑ k, (fderiv ℝ P x) (ee i k) ^ 2 / 2
    simp only [Pd,mul_pow,←prod_pow,us F]
    --> ⊢ … = ∑ x_1, ((du x_1 (x i) / √nm) ^ 2 * ∏ j ∈ univ.erase i, ro (x j)) / 2
    simp only [div_pow,sq_sqrt F.2.1.1.le,Fin.sum_univ_three];ring) (by simp [div_eq_inv_mul])
  have V:HI (fun x=>particles.potential x*P x^2) _ := (((PR F).sub (PA F)).add ((P1 F).c (78/3.747))).e (fun x=>by rw [Ve];ring) rfl
  --> V : HI (fun x => particles.potential x * P x ^ 2) (171 * rep - 19 * (13 * att (zz 0) + 6 * att (zz 1)) + 78 / 3.747 * 1)
  apply cut (P1 F) K V
  --> ⊢ 19 * (v / nm) + (171 * rep - 19 * (13 * att (zz 0) + 6 * att (zz 1)) + 78 / 3.747 * 1) < b
  linarith [div_le_div_of_nonneg_right hv F.2.1.1.le]
lemma dom {V f:X→ℝ} (h:Integrable fun x=>V x*P x^2) (s:particles.IsState f) : Integrable fun x=>V x*f x^2 := by
  have p (x) : P x≠0 := (prod_pos fun i _=>div_pos (up F _) (sqrt_pos.2 F.2.1.1)).ne'
  have c:Continuous fun x=>(f x/P x)^2 := (s.1.continuous.div (Pc (n:=0)).continuous p).pow 2
  obtain ⟨C,k⟩:=c.bounded_above_of_compact_support (s.2.1.mono (by intro x;simp;/-> x : Fin 19 → Space  ⊢ ¬f x = 0 → ¬P x = 0 → ¬f x = 0 -/ tauto))
  --> C : ℝ;  k : ∀ (x : X), ‖(f x / P x) ^ 2‖ ≤ C
  refine (h.mul_bdd c.aestronglyMeasurable (.of_forall k)).congr (.of_forall fun x=>?_)
  --> x : X  ⊢ (fun x => V x * P x ^ 2 * (f x / P x) ^ 2) x = (fun x => V x * f x ^ 2) x
  have:=p x
  --> this : P x ≠ 0
  dsimp only;/-> ⊢ V x * P x ^ 2 * (f x / P x) ^ 2 = V x * f x ^ 2 -/ field_simp
lemma tp {t} (h:t∈range 1000) : 0<2*tt (t+1)^2 ∧ 0<s0 t ∧ 0 ≤ wt t := by
  obtain ⟨a,b,_⟩:=F.2.2.1.2 t (mem_range.1 h)
  --> a : 0 ≤ tt t;  b : tt t < tt (t + 1);  right✝ : 0 ≤ bb t ∧ bb t ≤ 1
  have:=a.trans_lt b
  --> this : 0 < tt (t + 1)
  have:=sub_pos.2 b
  --> this : 0 < tt (t + 1) - tt t
  have s:0<s0 t := by unfold s0 S;/-> ⊢ 0 < √(π / (2 * tt (t + 1) ^ 2 + 2 * tt (t + 1) ^ 2)) ^ 3 * rexp (-(2 * tt (t + 1) ^ 2 * (2 * tt (t + 1) ^ 2) / (2 * tt (t + 1) ^ 2 + 2 * tt (t + 1) ^ 2)) * 0 ^ 2) -/ positivity
  exact ⟨by positivity,s,by unfold wt;/-> ⊢ 0 ≤ 2 / √π * (tt (t + 1) - tt t) / s0 t -/ positivity⟩
lemma ons {t} (h:t∈range 1000) (x:X) (s:Finset (Fin 19)) : 2*∑i∈s,∑n∈range 2,ph n t ‖x i-Z (zz n)‖ ≤ (∑i∈s,∑j∈s,s0 t*G (tt (t+1)^2) (x j) (x i))+dd t := by
  have a:=(tp F h).1
  --> a : 0 < 2 * tt (t + 1) ^ 2
  let T:=range 2×ˢrange 8
  have b (p) (k:p∈T) : 0<sa p.1 t p.2 := (F.2.2.2.1 _ (mem_range.1 (mem_product.1 k).1) t (mem_range.1 h) _ (mem_range.1 (mem_product.1 k).2)).1
  have A:=hs s fun i _=>hs s fun j _=>IS (add_pos a a) (x i) (x j)
  --> A : HI (fun x_1 => ∑ i ∈ s, ∑ i_1 ∈ s, G (2 * tt (t + 1) ^ 2) (x i) x_1 * G (2 * tt (t + 1) ^ 2) (x i_1) x_1) (∑ i ∈ s, ∑ i_1 ∈ s, S (2 * tt (t + 1) ^ 2) (2 * tt (t + 1) ^ 2) ‖x i - x i_1‖)
  have B:=hs s fun i _=>hs T fun p k=>(IS (add_pos a (b p k)) (x i) (Z (zz p.1))).c (sc p.1 t p.2)
  --> B : HI (fun x_1 => ∑ i ∈ s, ∑ i_1 ∈ T, sc i_1.1 t i_1.2 * (G (2 * tt (t + 1) ^ 2) (x i) x_1 * G (sa i_1.1 t i_1.2) (Z (zz i_1.1)) x_1)) (∑ i ∈ s, ∑ i_1 ∈ T, sc i_1.1 t i_1.2 * S (2 * tt (t + 1) ^ 2) (sa i_1.1 t i_1.2) ‖x i - Z (zz i_1.1)‖)
  have C:=hs T fun p k=>hs T fun q l=>(IS (add_pos (b p k) (b q l)) (Z (zz p.1)) (Z (zz q.1))).c (sc p.1 t p.2*sc q.1 t q.2)
  --> C : HI (fun x => ∑ i ∈ T, ∑ i_1 ∈ T, sc i.1 t i.2 * sc i_1.1 t i_1.2 * (G (sa i.1 t i.2) (Z (zz i.1)) x * G (sa i_1.1 t i_1.2) (Z (zz i_1.1)) x)) (∑ i ∈ T, ∑ i_1 ∈ T, sc i.1 t i.2 * sc i_1.1 t i_1.2 * S (sa i.1 t i.2) (sa i_1.1 t i_1.2) ‖Z (zz i.1) - Z (zz i_1.1)‖)
  have L:=(B.c 2).le (A.add C) fun y=>by
    --> y : Space
    --> ⊢ 2 * ∑ i ∈ s, ∑ i_1 ∈ T, sc i_1.1 t i_1.2 * (G (2 * tt (t + 1) ^ 2) (x i) y * G (sa i_1.1 t i_1.2) (Z (zz i_1.1)) y) ≤ ∑ i ∈ s, ∑ i_1 ∈ s, G (2 * tt (t + 1) ^ 2) (x i) y * G (2 * tt (t + 1) ^ 2) (x i_1) y + ∑ i ∈ T, ∑ i_1 ∈ T, sc i.1 t i.2 * sc i_1.1 t i_1.2 * (G (sa i.1 t i.2) (Z (zz i.1)) y * G (sa i_1.1 t i_1.2) (Z (zz i_1.1)) y)
    have:=two_mul_le_add_sq (∑i∈s,G (2*tt (t+1)^2) (x i) y) (∑p∈T,sc p.1 t p.2*G (sa p.1 t p.2) (Z (zz p.1)) y)
    --> this : (2 * ∑ i ∈ s, G (2 * tt (t + 1) ^ 2) (x i) y) * ∑ p ∈ T, sc p.1 t p.2 * G (sa p.1 t p.2) (Z (zz p.1)) y ≤ (∑ i ∈ s, G (2 * tt (t + 1) ^ 2) (x i) y) ^ 2 + (∑ p ∈ T, sc p.1 t p.2 * G (sa p.1 t p.2) (Z (zz p.1)) y) ^ 2
    generalize 2*tt (t+1)^2=z at this ⊢
    --> z : ℝ;  this : (2 * ∑ i ∈ s, G z (x i) y) * … ≤ (∑ i ∈ s, G z (x i) y) ^ 2 + …
    --> ⊢ 2 * ∑ i ∈ s, ∑ i_1 ∈ T, sc i_1.1 t i_1.2 * (G z (x i) y * …) ≤ ∑ i ∈ s, ∑ i_1 ∈ s, G z (x i) y * G z (x i_1) y + …
    rw [mul_assoc,sq,sq,sum_mul_sum,sum_mul_sum,sum_mul_sum] at this
    --> this : 2 * ∑ i ∈ s, ∑ j ∈ T, G z (x i) y * (sc j.1 t j.2 * G (sa j.1 t j.2) (Z (zz j.1)) y) ≤ ∑ i ∈ s, ∑ j ∈ s, G z (x i) y * G z (x j) y + ∑ i ∈ T, ∑ j ∈ T, sc i.1 t i.2 * G (sa i.1 t i.2) (Z (zz i.1)) y * (sc j.1 t j.2 * G (sa j.1 t j.2) (Z (zz j.1)) y)
    simpa only [mul_assoc,mul_left_comm,mul_comm] using this
  --> L : 2 * ∑ i ∈ s, ∑ i_1 ∈ T, sc i_1.1 t i_1.2 * S (2 * tt (t + 1) ^ 2) (sa i_1.1 t i_1.2) ‖x i - Z (zz i_1.1)‖ ≤ ∑ i ∈ s, ∑ i_1 ∈ s, S (2 * tt (t + 1) ^ 2) (2 * tt (t + 1) ^ 2) ‖x i - x i_1‖ + ∑ i ∈ T, ∑ i_1 ∈ T, sc i.1 t i.2 * sc i_1.1 t i_1.2 * S (sa i.1 t i.2) (sa i_1.1 t i_1.2) ‖Z (zz i.1) - Z (zz i_1.1)‖
  have e (i j) : S (2*tt (t+1)^2) (2*tt (t+1)^2) ‖x i-x j‖=s0 t*G (tt (t+1)^2) (x j) (x i) := by
    simp only [s0,S,G];rw [mul_assoc (√_ ^3),←exp_add];congr 2
    --> ⊢ -(2 * tt (t + 1) ^ 2 * (2 * tt (t + 1) ^ 2) / (2 * tt (t + 1) ^ 2 + 2 * tt (t + 1) ^ 2)) * ‖x i - x j‖ ^ 2 = -(2 * tt (t + 1) ^ 2 * (2 * tt (t + 1) ^ 2) / (2 * tt (t + 1) ^ 2 + 2 * tt (t + 1) ^ 2)) * 0 ^ 2 + -tt (t + 1) ^ 2 * ‖x i - x j‖ ^ 2
    have:tt (t+1)≠0 := by intro h;/-> h : tt (t + 1) = 0  ⊢ False -/ simp [h] at a
    field_simp;/-> ⊢ -(2 * ‖x i - x j‖ ^ 2) = -(2 * 0 ^ 2) + -((1 + 1) * ‖x i - x j‖ ^ 2) -/ ring
  simpa only [T,sum_product,Zn,e,ph,dd] using L
lemma ons2 {t} (h:t∈range 1000) (x:X) : ∑i,(max (ph 0 t ‖x i-Z (zz 0)‖-bb t*s0 t/2) 0+max (ph 1 t ‖x i-Z (zz 1)‖-bb t*s0 t/2) 0) ≤ (∑i,∑j∈Iio i,s0 t*G (tt (t+1)^2) (x j) (x i))+(dd t/2+19*((1-bb t)*s0 t/2)) := by
  have p:=(tp F h).2.1
  --> p : 0 < s0 t
  let v:=fun i=>∑n∈range 2,ph n t ‖x i-Z (zz n)‖
  let s:=univ.filter fun i=>s0 t/2 ≤ v i
  have A:=ons F h x s
  --> A : 2 * ∑ i ∈ s, ∑ n ∈ range 2, ph n t ‖x i - Z (zz n)‖ ≤ ∑ i ∈ s, ∑ j ∈ s, s0 t * G (tt (t + 1) ^ 2) (x j) (x i) + dd t
  let k:=fun i j=>s0 t*G (tt (t+1)^2) (x j) (x i)
  let l:=fun i j=>if j< i then k i j else 0
  have lp (i j) : 0 ≤ l i j := by unfold l;split_ifs;/-> h✝ : j < i  ⊢ 0 ≤ k i j -/ exacts [(mul_pos p (Gp ..)).le,le_rfl]
  have e (i j) : k i j=l i j+l j i+if i=j then s0 t else 0 := by
    rcases lt_trichotomy i j with h|h|h
    --> h : i < j
    · simp [l,h,h.ne,h.not_gt,k,Gs]
    --> h : i = j
    · simp [l,h,k,G]
    --> h : j < i
    · simp [l,h,h.ne',h.not_gt]
  change 2*∑i∈s,v i ≤ (∑i∈s,∑j∈s,k i j)+_ at A
  --> A : 2 * ∑ i ∈ s, v i ≤ ∑ i ∈ s, ∑ j ∈ s, k i j + dd t
  simp only [e,sum_add_distrib,sum_ite_eq,sum_ite_mem,inter_self] at A
  --> A : 2 * ∑ i ∈ s, v i ≤ ∑ x ∈ s, ∑ x_1 ∈ s, l x x_1 + ∑ x ∈ s, ∑ x_1 ∈ s, l x_1 x + ∑ x ∈ s, s0 t + dd t
  rw [sum_comm (f:=fun i j=>l j i)] at A
  --> A : 2 * ∑ i ∈ s, v i ≤ ∑ x ∈ s, ∑ x_1 ∈ s, l x x_1 + ∑ y ∈ s, ∑ x ∈ s, l y x + ∑ x ∈ s, s0 t + dd t
  have B:∑i∈s,∑j∈s,l i j ≤ ∑i,∑j∈Iio i,k i j := by
    refine (sum_le_univ_sum_of_nonneg fun i=>sum_nonneg fun j _=>lp i j).trans (sum_le_sum fun i _=>(sum_le_univ_sum_of_nonneg (lp i)).trans ?_)
    --> i : Fin 19;  x✝ : i ∈ univ  ⊢ ∑ x, l i x ≤ ∑ j < i, k i j
    simp only [l,←sum_filter,filter_gt_eq_Iio,le_refl]
  have q (n) (hn:n<2) (r) : 0 ≤ ph n t r := sum_nonneg fun i k=>mul_nonneg (F.2.2.2.1 n hn t (mem_range.1 h) i (mem_range.1 k)).2 (by unfold S;/-> e : ∀ (i j : Fin 19), k✝ i j = l i j + l j i + if i = j then s0 t else 0;  B : ∑ i ∈ s, ∑ j ∈ s, l i j ≤ ∑ i, ∑ j < i, k✝ i j;  n : ℕ;  hn : n < 2;  r : ℝ;  i : ℕ;  k : i ∈ range 8  ⊢ 0 ≤ √(π / (2 * tt (t + 1) ^ 2 + sa n t i)) ^ 3 * rexp (-(2 * tt (t + 1) ^ 2 * sa n t i / (2 * tt (t + 1) ^ 2 + sa n t i)) * r ^ 2) -/ positivity)
  obtain ⟨_,_,b,c⟩:=F.2.2.1.2 t (mem_range.1 h)
  --> left✝¹ : 0 ≤ tt t;  left✝ : tt t < tt (t + 1);  b : 0 ≤ bb t;  c : bb t ≤ 1
  refine (sum_le_sum (g:=fun i=>(if s0 t/2 ≤ v i then v i-s0 t/2 else 0)+(1-bb t)*s0 t/2) fun i _=>?_).trans ?_
  --> i : Fin 19;  x✝ : i ∈ univ
  --> ⊢ … + … ≤ (if s0 t / 2 ≤ v i then v i - s0 t / 2 else 0) + (1 - bb t) * s0 t / 2
  · simp only [v,sum_range_succ,sum_range_zero,max_def]
    --> ⊢ ((if ph 0 t ‖x i - Z (zz 0)‖ - bb t * s0 t / 2 ≤ 0 then 0 else ph 0 t ‖x i - Z (zz 0)‖ - bb t * s0 t / 2) + if ph 1 t ‖x i - Z (zz 1)‖ - bb t * s0 t / 2 ≤ 0 then 0 else ph 1 t ‖x i - Z (zz 1)‖ - bb t * s0 t / 2) ≤ (if s0 t / 2 ≤ 0 + ph 0 t ‖x i - Z (zz 0)‖ + ph 1 t ‖x i - Z (zz 1)‖ then 0 + ph 0 t ‖x i - Z (zz 0)‖ + ph 1 t ‖x i - Z (zz 1)‖ - s0 t / 2 else 0) + (1 - bb t) * s0 t / 2
    split_ifs <;> linarith [q 0 (by simp) ‖x i-Z (zz 0)‖,q 1 (by simp) ‖x i-Z (zz 1)‖,mul_nonneg b p.le,mul_le_mul_of_nonneg_right c p.le]
  --> ⊢ ∑ i, ((if s0 t / 2 ≤ v i then v i - s0 t / 2 else 0) + (1 - bb t) * s0 t / 2) ≤ …
  · rw [sum_add_distrib,←sum_filter,sum_sub_distrib]
    --> ⊢ ∑ x with s0 t / 2 ≤ v x, v x - ∑ x with s0 t / 2 ≤ v x, s0 t / 2 + ∑ x, (1 - bb t) * s0 t / 2 ≤ …
    simp only [sum_const,nsmul_eq_mul,card_fin,Nat.cast_ofNat] at A ⊢
    --> A : 2 * ∑ i ∈ s, v i ≤ ∑ x ∈ s, ∑ x_1 ∈ s, l x x_1 + ∑ x ∈ s, ∑ x_1 ∈ s, l x x_1 + ↑(#s) * s0 t + dd t
    --> ⊢ ∑ x with s0 t / 2 ≤ v x, v x - ↑(#{a | s0 t / 2 ≤ v a}) * (s0 t / 2) + 19 * ((1 - bb t) * s0 t / 2) ≤ …
    dsimp only [s,k] at A B
    --> B : ∑ i with s0 t / 2 ≤ v i, ∑ j with s0 t / 2 ≤ v j, l i j ≤ ∑ i, ∑ j < i, s0 t * G (tt (t + 1) ^ 2) (x j) (x i)
    --> A : 2 * ∑ i with s0 t / 2 ≤ v i, v i ≤ ∑ x with s0 t / 2 ≤ v x, ∑ x_1 with s0 t / 2 ≤ v x_1, l x x_1 + ∑ x with s0 t / 2 ≤ v x, ∑ x_1 with s0 t / 2 ≤ v x_1, l x x_1 + ↑(#{i | s0 t / 2 ≤ v i}) * s0 t + dd t
    linarith
lemma rie {r:ℝ} (h:0<r) : ∑t∈range 1000,wt t*(s0 t*exp (-tt (t+1)^2*r^2)) ≤ 1/r := by
  have c:Continuous fun t=>exp (-t^2*r^2) := by fun_prop
  calc _  ≤  ∑t∈range 1000,2/√π*∫y in tt t..tt (t+1),exp (-y^2*r^2) := by
        refine sum_le_sum fun t k=>?_
        --> t : ℕ;  k : t ∈ range 1000
        --> ⊢ wt t * (s0 t * rexp (-tt (t + 1) ^ 2 * r ^ 2)) ≤ 2 / √π * ∫ (y : ℝ) in tt t..tt (t + 1), rexp (-y ^ 2 * r ^ 2)
        obtain ⟨a,b,_⟩:=F.2.2.1.2 t (mem_range.1 k)
        --> a : 0 ≤ tt t;  b : tt t < tt (t + 1);  right✝ : 0 ≤ bb t ∧ bb t ≤ 1
        rw [wt,←mul_assoc,div_mul_cancel₀ _ (tp F k).2.1.ne',mul_assoc]
        --> ⊢ 2 / √π * ((tt (t + 1) - tt t) * rexp (-tt (t + 1) ^ 2 * r ^ 2)) ≤ …
        refine mul_le_mul_of_nonneg_left ?_ (by positivity)
        --> ⊢ (tt (t + 1) - tt t) * rexp (-tt (t + 1) ^ 2 * r ^ 2) ≤ ∫ (y : ℝ) in tt t..tt (t + 1), rexp (-y ^ 2 * r ^ 2)
        rw [←smul_eq_mul,←intervalIntegral.integral_const]
        --> ⊢ ∫ (x : ℝ) in tt t..tt (t + 1), rexp (-tt (t + 1) ^ 2 * r ^ 2) ≤ …
        refine intervalIntegral.integral_mono_on b.le (by simp) (c.intervalIntegrable _ _) fun y ⟨l,m⟩=>?_
        --> y : ℝ;  x✝ : y ∈ Set.Icc (tt t) (tt (t + 1));  l : tt t ≤ y;  m : y ≤ tt (t + 1)
        --> ⊢ rexp (-tt (t + 1) ^ 2 * r ^ 2) ≤ rexp (-y ^ 2 * r ^ 2)
        have:=a.trans l
        --> this : 0 ≤ y
        gcongr
    _  ≤  2/√π*(√π/2*(1/r)) := by
        rw [←mul_sum,intervalIntegral.sum_integral_adjacent_intervals fun _ _=>c.intervalIntegrable _ _,F.2.2.1.1,←cg h.le]
        --> ⊢ 2 / √π * ∫ (x : ℝ) in 0..tt 1000, rexp (-x ^ 2 * r ^ 2) ≤ 2 / √π * ∫ (t : ℝ) in Set.Ioi 0, rexp (-t ^ 2 * r ^ 2)
        obtain ⟨a,b,_⟩:=F.2.2.1.2 999 (by simp)
        --> a : 0 ≤ tt 999;  b : tt 999 < tt (999 + 1);  right✝ : 0 ≤ bb 999 ∧ bb 999 ≤ 1
        rw [intervalIntegral.integral_of_le (a.trans b.le)]
        --> ⊢ 2 / √π * ∫ (x : ℝ) in Set.Ioc 0 (tt (999 + 1)), rexp (-x ^ 2 * r ^ 2) ∂volume ≤ …
        exact mul_le_mul_of_nonneg_left (setIntegral_mono_set (ci h) (.of_forall fun _=>(exp_pos _).le) (.of_forall fun _ h=>h.1)) (by positivity)
    _ = _ := by field_simp
lemma ons3 (x:X) (h:∀i j,i≠j→x i≠x j) : ∑i,(pot 0 ‖x i-Z (zz 0)‖+pot 1 ‖x i-Z (zz 1)‖) ≤ Rp x+cst := by
  simp only [pot,←sum_add_distrib,←mul_add];rw [sum_comm];simp only [←mul_sum]
  --> ⊢ ∑ x_1 ∈ range 1000, wt x_1 * ∑ i, (max (ph 0 x_1 ‖x i - Z (zz 0)‖ - bb x_1 * s0 x_1 / 2) 0 + max (ph 1 x_1 ‖x i - Z (zz 1)‖ - bb x_1 * s0 x_1 / 2) 0) ≤ Rp x + cst
  refine (sum_le_sum fun t k=>(mul_le_mul_of_nonneg_left (ons2 F k x) (tp F k).2.2).trans (mul_add _ _ _).le).trans ?_
  --> ⊢ ∑ i ∈ range 1000, (wt i * ∑ i_1, ∑ j < i_1, s0 i * G (tt (i + 1) ^ 2) (x j) (x i_1) + wt i * (dd i / 2 + 19 * ((1 - bb i) * s0 i / 2))) ≤ Rp x + cst
  rw [sum_add_distrib];refine add_le_add ?_ le_rfl
  --> ⊢ ∑ x_1 ∈ range 1000, wt x_1 * ∑ i, ∑ j < i, s0 x_1 * G (tt (x_1 + 1) ^ 2) (x j) (x i) ≤ Rp x
  simp only [mul_sum];rw [sum_comm];refine sum_le_sum fun i _=>?_
  --> i : Fin 19;  x✝ : i ∈ univ
  --> ⊢ ∑ x_1 ∈ range 1000, ∑ i_1 < i, wt x_1 * (s0 x_1 * G (tt (x_1 + 1) ^ 2) (x i_1) (x i)) ≤ ∑ j < i, 1 / ‖x i - x j‖
  rw [sum_comm];/-> ⊢ ∑ y < i, ∑ x_1 ∈ range 1000, wt x_1 * (s0 x_1 * G (tt (x_1 + 1) ^ 2) (x y) (x i)) ≤ ∑ j < i, 1 / ‖x i - x j‖ -/ exact sum_le_sum fun j k=>rie F (norm_sub_pos_iff.2 (h i j (mem_Iio.1 k).ne'))
lemma pm {n} (hn:n<2) {r s:ℝ} (a:0 ≤ r) (b:r ≤ s) : pot n s ≤ pot n r := by
  refine sum_le_sum fun t h=>mul_le_mul_of_nonneg_left (max_le_max (sub_le_sub_right (sum_le_sum fun i k=>?_) _) le_rfl) (tp F h).2.2
  --> t : ℕ;  h : t ∈ range 1000;  i : ℕ;  k : i ∈ range 8
  --> ⊢ sc n t i * S (2 * tt (t + 1) ^ 2) (sa n t i) s ≤ sc n t i * S (2 * tt (t + 1) ^ 2) (sa n t i) r
  obtain ⟨c,d⟩:=F.2.2.2.1 n hn t (mem_range.1 h) i (mem_range.1 k)
  --> c : 0 < sa n t i;  d : 0 ≤ sc n t i
  unfold S;simp only [neg_mul];/-> ⊢ sc n t i * (√(π / (2 * tt (t + 1) ^ 2 + sa n t i)) ^ 3 * rexp (-(2 * tt (t + 1) ^ 2 * sa n t i / (2 * tt (t + 1) ^ 2 + sa n t i) * s ^ 2))) ≤ sc n t i * (√(π / (2 * tt (t + 1) ^ 2 + sa n t i)) ^ 3 * rexp (-(2 * tt (t + 1) ^ 2 * sa n t i / (2 * tt (t + 1) ^ 2 + sa n t i) * r ^ 2))) -/ gcongr
lemma fm {n} (hn:n<2) {r s:ℝ} (a:0 ≤ r) (b:r ≤ s) : 0 ≤ ff n s ∧ 0 ≤ gg n s s ∧ ff n s ≤ ff n r ∧ ∀h,s ≤ h→ gg n s s ≤ gg n r h := by
  have:=a.trans b
  --> this : 0 ≤ s
  refine ⟨sum_nonneg ?_,sum_nonneg ?_,sum_le_sum ?_,fun h _=>sum_le_sum ?_⟩ <;> intro i k <;> obtain ⟨c,d⟩:=F.2.2.2.2.1 n hn i (mem_range.1 k)
  --> i : ℕ;  k : i ∈ range 80;  c : 0 ≤ fa n i;  d : 0 ≤ fc n i
  --> ⊢ 0 ≤ fc n i * rexp (-(fa n i * s ^ (fp n i + 1)))
  · positivity
  --> i : ℕ;  k : i ∈ range 80;  c : 0 ≤ fa n i;  d : 0 ≤ fc n i
  --> ⊢ 0 ≤ fc n i * (rexp (-(fa n i * s ^ (fp n i + 1))) * (fa n i * ((↑(fp n i) + 1) * s ^ fp n i)))
  · positivity
  --> i : ℕ;  k : i ∈ range 80;  c : 0 ≤ fa n i;  d : 0 ≤ fc n i
  --> ⊢ fc n i * rexp (-(fa n i * s ^ (fp n i + 1))) ≤ fc n i * rexp (-(fa n i * r ^ (fp n i + 1)))
  all_goals gcongr
lemma cell {n} (hn:n<2) {s:ℝ} (p:0<s) : ∃i<25001,gr i ≤ s ∧ (i<25000→s ≤ gr (i+1)) ∧ ff n s ≤ ft n i ∧ lo n i ≤ (ff n s-ch n)/s-gg n s s/2+pot n s-ff n s^2/2 := by
  obtain ⟨g0,gp,gz⟩:=F.2.2.2.2.2.1
  --> g0 : gr 0 = 0;  gp : ∀ i < 25000, 0 < gr (i + 1);  gz : ∀ n < 2, ch n ≤ ff n (gr 1)
  have ex (N:ℕ) : ∃i ≤ N,gr i ≤ s ∧ (i<N→s ≤ gr (i+1)) := by
    induction N with
    --> ⊢ ∃ i ≤ 0, gr i ≤ s ∧ (i < 0 → s ≤ gr (i + 1))
    | zero => exact ⟨0,le_rfl,by linarith,by simp⟩
    | succ N h =>
      --> h : ∃ i ≤ N, gr i ≤ s ∧ (i < N → s ≤ gr (i + 1))
      --> ⊢ ∃ i ≤ N + 1, gr i ≤ s ∧ (i < N + 1 → s ≤ gr (i + 1))
      obtain ⟨i,a,b,c⟩:=h
      --> i : ℕ;  a : i ≤ N;  b : gr i ≤ s;  c : i < N → s ≤ gr (i + 1)
      rcases le_total (gr (N+1)) s with h|h
      --> h : gr (N + 1) ≤ s
      · exact ⟨_,le_rfl,h,by simp⟩
      --> h : s ≤ gr (N + 1)
      · exact ⟨i,by omega,b,fun _=>a.lt_or_eq.elim c fun e=>e ▸ h⟩
  obtain ⟨i,a,b,c⟩:=ex 25000
  --> i : ℕ;  a : i ≤ 25000;  b : gr i ≤ s;  c : i < 25000 → s ≤ gr (i + 1)
  have q (h:i≠0) : 0<gr i := by obtain ⟨j,rfl⟩:=Nat.exists_eq_succ_of_ne_zero h;/-> j : ℕ;  a : j.succ ≤ 25000;  b : gr j.succ ≤ s;  c : j.succ < 25000 → s ≤ gr (j.succ + 1);  h : j.succ ≠ 0  ⊢ 0 < gr j.succ -/ exact gp j a
  have q0:0 ≤ gr i := by by_cases h:i=0;simp [h,g0];/-> h : ¬i = 0 -/ exact (q h).le
  obtain ⟨f0,_,f1,g⟩:=fm F hn q0 b
  --> f0 : 0 ≤ ff n s;  left✝ : 0 ≤ gg n s s;  f1 : ff n s ≤ ff n (gr i)
  --> g : ∀ (h : ℝ), s ≤ h → gg n s s ≤ gg n (gr i) h
  refine ⟨i,by omega,b,c,f1,sub_le_sub ?_ (by unfold ft;/-> ⊢ ff n s ^ 2 / 2 ≤ ff n (gr i) ^ 2 / 2 -/ gcongr)⟩
  --> ⊢ (if i = 25000 then -(ch n / gr i) - (∑ k ∈ range 80, fc n k * ((↑(fp n k) + 1) / gr i)) / 2 else (if i = 0 then (ff n (gr (i + 1)) - ch n) / gr (i + 1) else min ((ff n (gr (i + 1)) - ch n) / gr i) ((ff n (gr (i + 1)) - ch n) / gr (i + 1))) - gg n (gr i) (gr (i + 1)) / 2 + pot n (gr (i + 1))) ≤ …
  by_cases h:i=25000
  --> h : i = 25000
  · rw [if_pos h]
    --> ⊢ -(ch n / gr i) - (∑ k ∈ range 80, fc n k * ((↑(fp n k) + 1) / gr i)) / 2 ≤ (ff n s - ch n) / s - gg n s s / 2 + pot n s
    have q:=q (by omega)
    --> q : 0 < gr i
    have A:0 ≤ pot n s := sum_nonneg fun t k=>mul_nonneg (tp F k).2.2 (le_max_right _ _)
    have B:ch n/s ≤ ch n/gr i := div_le_div_of_nonneg_left (Nat.cast_nonneg _) q b
    have C:gg n s s ≤ ∑k∈range 80,fc n k*((fp n k+1)/gr i) := by
      refine sum_le_sum fun k h=>mul_le_mul_of_nonneg_left (le_trans ?_ (div_le_div_of_nonneg_left (by positivity) q b)) (F.2.2.2.2.1 n hn k (mem_range.1 h)).2
      --> k : ℕ;  h : k ∈ range 80
      --> ⊢ rexp (-(fa n k * s ^ (fp n k + 1))) * (fa n k * ((↑(fp n k) + 1) * s ^ fp n k)) ≤ (↑(fp n k) + 1) / s
      rw [exp_neg,inv_mul_eq_div,div_le_div_iff₀ (exp_pos _) p,pow_succ]
      --> ⊢ fa n k * ((↑(fp n k) + 1) * s ^ fp n k) * s ≤ (↑(fp n k) + 1) * rexp (fa n k * (s ^ fp n k * s))
      nlinarith [add_one_le_exp (fa n k*(s^fp n k*s)),Nat.cast_nonneg (α:=ℝ) (fp n k)]
    rw [sub_div];/-> ⊢ … ≤ ff n s / s - ch n / s - gg n s s / 2 + pot n s -/ linarith [div_nonneg f0 p.le]
  --> h : ¬i = 25000
  · rw [if_neg h]
    --> ⊢ (if i = 0 then (ff n (gr (i + 1)) - ch n) / gr (i + 1) else min ((ff n (gr (i + 1)) - ch n) / gr i) ((ff n (gr (i + 1)) - ch n) / gr (i + 1))) - gg n (gr i) (gr (i + 1)) / 2 + pot n (gr (i + 1)) ≤ (ff n s - ch n) / s - gg n s s / 2 + pot n s
    have c:=c (by omega)
    --> c : s ≤ gr (i + 1)
    refine add_le_add (sub_le_sub (le_trans ?_ (div_le_div_of_nonneg_right (sub_le_sub_right (fm F hn p.le c).2.2.1 _) p.le)) (by linarith [g _ c])) (pm F hn p.le c)
    --> ⊢ … ≤ (ff n (gr (i + 1)) - ch n) / s
    split_ifs with z
    --> z : i = 0  ⊢ (ff n (gr (i + 1)) - ch n) / gr (i + 1) ≤ (ff n (gr (i + 1)) - ch n) / s
    · subst z;/-> a : 0 ≤ 25000;  b : gr 0 ≤ s;  c✝ : 0 < 25000 → s ≤ gr (0 + 1);  q : 0 ≠ 0 → 0 < gr 0;  q0 : 0 ≤ gr 0;  f1 : ff n s ≤ ff n (gr 0);  g : ∀ (h : ℝ), s ≤ h → gg n s s ≤ gg n (gr 0) h;  h : ¬0 = 25000;  c : s ≤ gr (0 + 1)  ⊢ (ff n (gr (0 + 1)) - ch n) / gr (0 + 1) ≤ (ff n (gr (0 + 1)) - ch n) / s -/ exact div_le_div_of_nonneg_left (sub_nonneg.2 (gz n hn)) p c
    --> z : ¬i = 0  ⊢ … ≤ (ff n (gr (i + 1)) - ch n) / s
    · rcases le_total 0 (ff n (gr (i+1))-ch n) with l|l
      --> l : 0 ≤ ff n (gr (i + 1)) - ch n
      · exact min_le_of_right_le (div_le_div_of_nonneg_left l p c)
      --> l : ff n (gr (i + 1)) - ch n ≤ 0
      · apply min_le_of_left_le;rw [div_le_div_iff₀ (q z) p];/-> ⊢ (ff n (gr (i + 1)) - ch n) * s ≤ (ff n (gr (i + 1)) - ch n) * gr i -/ nlinarith
end
def sr (d:ℝ) (n:ℕ) (x:Space) := √(‖x-Z (zz n)‖^2+d)
lemma sp {d} (h:0<d) (n x) : 0<sr d n x := by unfold sr;/-> ⊢ 0 < √(‖x - Z (zz n)‖ ^ 2 + d) -/ positivity
lemma sl {d} (h:0<d) (n x) : ‖x-Z (zz n)‖ ≤ sr d n x := le_sqrt_of_sq_le (by linarith)
def W (d n) (k:Fin 3) (x:Space) := ff n (sr d n x)*((x-Z (zz n)) k/sr d n x)
def DW (d n) (k:Fin 3) (x:Space) := ff n (sr d n x)/sr d n x-(gg n (sr d n x) (sr d n x)+ff n (sr d n x)/sr d n x)*((x-Z (zz n)) k/sr d n x)^2
lemma Wc {d} (h:0<d) (n k) : Continuous (W d n k) ∧ Continuous (DW d n k) := by
  unfold W DW ff gg sr;constructor <;> fun_prop (disch:=intros;positivity)
lemma Wd {d} (h:0<d) (n i k) (x:X) : HasLineDerivAt ℝ (fun x:X=>W d n k (x i)) (DW d n k (x i)) x (ee i k) := by
  have f (s) : HasDerivAt (ff n) (-gg n s s) s := by
    rw [gg,←sum_neg_distrib]
    --> ⊢ HasDerivAt (ff n) (∑ x ∈ range 80, -(fc n x * (rexp (-(fa n x * s ^ (fp n x + 1))) * (fa n x * ((↑(fp n x) + 1) * s ^ fp n x))))) s
    exact HasDerivAt.fun_sum fun j _=>(((hasDerivAt_pow _ s).const_mul _).fun_neg.exp.const_mul _).congr_deriv (by simp)
  have s:=((nd (x i) (Z (zz n)) k).add_const d).sqrt (by positivity)
  --> s : HasDerivAt (fun y => √(‖x i + y • EuclideanSpace.single k 1 - Z (zz n)‖ ^ 2 + d)) (2 * (x i - Z (zz n)).ofLp k / (2 * √(‖x i + 0 • EuclideanSpace.single k 1 - Z (zz n)‖ ^ 2 + d))) 0
  have a:=((f _).comp 0 s).fun_mul ((((hasDerivAt_id' (0:ℝ)).const_add (x i k)).sub_const (Z (zz n) k)).fun_div s (by positivity))
  refine (a.congr_deriv ?_).congr_of_eventuallyEq (.of_forall fun t=>by simp [W,sr,ee])
  have p:=sp h n (x i)
  --> p : 0 < sr d n (x i)  ⊢ (long)
  simp only [DW,sr,Function.comp,zero_smul,add_zero,PiLp.sub_apply] at p ⊢
  --> p : 0 < √(‖x i - Z (zz n)‖ ^ 2 + d)  ⊢ (long)
  generalize √(‖x i-Z (zz n)‖^2+d)=z at p ⊢
  --> z : ℝ;  p : 0 < z
  --> ⊢ -gg n z z * (2 * ((x i).ofLp k - (Z (zz n)).ofLp k) / (2 * z)) * (((x i).ofLp k - (Z (zz n)).ofLp k) / z) + ff n z * ((1 * z - ((x i).ofLp k - (Z (zz n)).ofLp k) * (2 * ((x i).ofLp k - (Z (zz n)).ofLp k) / (2 * z))) / z ^ 2) = ff n z / z - (gg n z z + ff n z / z) * (((x i).ofLp k - (Z (zz n)).ofLp k) / z) ^ 2
  field_simp;/-> ⊢ -(gg n z z * ((x i).ofLp k - (Z (zz n)).ofLp k) ^ 2 * z) + ff n z * (z ^ 2 - ((x i).ofLp k - (Z (zz n)).ofLp k) ^ 2) = z ^ 2 * ff n z - ((x i).ofLp k - (Z (zz n)).ofLp k) ^ 2 * (gg n z z * z + ff n z) -/ ring
def LL (d k x) := (DW d 0 k x+DW d 1 k x-(W d 0 k x+W d 1 k x)^2)/2
lemma loc (F:Facts) {d} (h:0<d) (x) : eps+(13*(1/sr d 0 x)+6*(1/sr d 1 x)) ≤ (∑k,LL d k x)+(pot 0 ‖x-Z (zz 0)‖+pot 1 ‖x-Z (zz 1)‖) := by
  obtain ⟨i,i0,il,i1,i2,i3⟩:=cell F two_pos (sp h 0 x)
  --> i : ℕ;  i0 : i < 25001;  il : gr i ≤ sr d 0 x;  i1 : i < 25000 → sr d 0 x ≤ gr (i + 1)
  --> i2 : ff 0 (sr d 0 x) ≤ ft 0 i
  --> i3 : lo 0 i ≤ (ff 0 (sr d 0 x) - ch 0) / sr d 0 x - gg 0 (sr d 0 x) (sr d 0 x) / 2 + pot 0 (sr d 0 x) - ff 0 (sr d 0 x) ^ 2 / 2
  obtain ⟨j,j0,_,j1,j2,j3⟩:=cell F one_lt_two (sp h 1 x)
  --> j : ℕ;  j0 : j < 25001;  left✝ : gr j ≤ sr d 1 x;  j1 : j < 25000 → sr d 1 x ≤ gr (j + 1)
  --> j2 : ff 1 (sr d 1 x) ≤ ft 1 j
  --> j3 : lo 1 j ≤ (ff 1 (sr d 1 x) - ch 1) / sr d 1 x - gg 1 (sr d 1 x) (sr d 1 x) / 2 + pot 1 (sr d 1 x) - ff 1 (sr d 1 x) ^ 2 / 2
  have E:=(F.2.2.2.2.2.2.1 i i0 j j0).resolve_left (by
    --> ⊢ ¬(i < 25000 ∧ j < 25000 ∧ gr (i + 1) + gr (j + 1) < 3.747)
    rintro ⟨a,b,c⟩
    --> a : i < 25000;  b : j < 25000;  c : gr (i + 1) + gr (j + 1) < 3.747  ⊢ False
    have t:=norm_sub_le_norm_sub_add_norm_sub (Z (zz 0)) x (Z (zz 1))
    --> t : ‖Z (zz 0) - Z (zz 1)‖ ≤ ‖Z (zz 0) - x‖ + ‖x - Z (zz 1)‖
    rw [Zn,norm_sub_rev _ x,show |zz 0-zz 1|=3.747 by norm_num [zz]] at t
    --> t : 3.747 ≤ ‖x - Z (zz 0)‖ + ‖x - Z (zz 1)‖
    linarith [i1 a,j1 b,sl h 0 x,sl h 1 x])
  --> E : j < 25000 ∧ gr (j + 1) + 3.747 < gr i ∨ eps ≤ lo 0 i + lo 1 j - ft 0 i * ft 1 j
  replace E:=E.resolve_left (by
    --> ⊢ ¬(j < 25000 ∧ gr (j + 1) + 3.747 < gr i)
    rintro ⟨a,b⟩
    --> a : j < 25000;  b : gr (j + 1) + 3.747 < gr i  ⊢ False
    have t:=norm_sub_le_norm_sub_add_norm_sub x (Z (zz 1)) (Z (zz 0))
    --> t : ‖x - Z (zz 0)‖ ≤ ‖x - Z (zz 1)‖ + ‖Z (zz 1) - Z (zz 0)‖
    rw [Zn,show |zz 1-zz 0|=3.747 by norm_num [zz]] at t
    --> t : ‖x - Z (zz 0)‖ ≤ ‖x - Z (zz 1)‖ + 3.747
    have p:=sp h 1 x
    --> p : 0 < sr d 1 x
    have e:sr d 1 x^2=‖x-Z (zz 1)‖^2+d := sq_sqrt (by positivity)
    have:sr d 0 x ≤ sr d 1 x+3.747 := sqrt_le_iff.2 ⟨by positivity,by linarith [sl h 1 x,pow_le_pow_left₀ (norm_nonneg _) t 2]⟩
    linarith [j1 a])
  --> E : eps ≤ lo 0 i + lo 1 j - ft 0 i * ft 1 j
  let v:=fun n k=>(x-Z (zz n)) k/sr d n x
  have N (n) : v n 0^2+v n 1^2+v n 2^2 ≤ 1 := by
    simp only [v,div_pow,←add_div,←ns]
    --> ⊢ ‖x - Z (zz n)‖ ^ 2 / sr d n x ^ 2 ≤ 1
    exact div_le_one_of_le₀ (by gcongr;exact sl h n x) (sq_nonneg _)
  have C:v 0 0*v 1 0+v 0 1*v 1 1+v 0 2*v 1 2 ≤ 1 := by linarith [N 0,N 1,sq_nonneg (v 0 0-v 1 0),sq_nonneg (v 0 1-v 1 1),sq_nonneg (v 0 2-v 1 2)]
  have p:=sp h 0 x
  --> p : 0 < sr d 0 x
  have q:=sp h 1 x
  --> q : 0 < sr d 1 x
  obtain ⟨a,b,_⟩:=fm F two_pos le_rfl p.le
  --> a : 0 ≤ ff 0 (sr d 0 x);  b : 0 ≤ gg 0 (sr d 0 x) (sr d 0 x)
  --> right✝ : ff 0 (sr d 0 x) ≤ ff 0 0 ∧ ∀ (h : ℝ), sr d 0 x ≤ h → gg 0 (sr d 0 x) (sr d 0 x) ≤ gg 0 0 h
  obtain ⟨c,e,_⟩:=fm F one_lt_two le_rfl q.le
  --> c : 0 ≤ ff 1 (sr d 1 x);  e : 0 ≤ gg 1 (sr d 1 x) (sr d 1 x)
  --> right✝ : ff 1 (sr d 1 x) ≤ ff 1 0 ∧ ∀ (h : ℝ), sr d 1 x ≤ h → gg 1 (sr d 1 x) (sr d 1 x) ≤ gg 1 0 h
  have M:=fun n=>mul_le_mul_of_nonneg_left (a:=gg n (sr d n x) (sr d n x)+ff n (sr d n x)/sr d n x+ff n (sr d n x)^2) (N n)
  --> M : ∀ (n : ℕ), 0 ≤ gg n (sr d n x) (sr d n x) + ff n (sr d n x) / sr d n x + ff n (sr d n x) ^ 2 → (gg n (sr d n x) (sr d n x) + ff n (sr d n x) / sr d n x + ff n (sr d n x) ^ 2) * (v n 0 ^ 2 + v n 1 ^ 2 + v n 2 ^ 2) ≤ (gg n (sr d n x) (sr d n x) + ff n (sr d n x) / sr d n x + ff n (sr d n x) ^ 2) * 1
  have A:=M 0 (by positivity)
  --> A : (gg 0 (sr d 0 x) (sr d 0 x) + ff 0 (sr d 0 x) / sr d 0 x + ff 0 (sr d 0 x) ^ 2) * (v 0 0 ^ 2 + v 0 1 ^ 2 + v 0 2 ^ 2) ≤ (gg 0 (sr d 0 x) (sr d 0 x) + ff 0 (sr d 0 x) / sr d 0 x + ff 0 (sr d 0 x) ^ 2) * 1
  have B:=M 1 (by positivity)
  --> B : (gg 1 (sr d 1 x) (sr d 1 x) + ff 1 (sr d 1 x) / sr d 1 x + ff 1 (sr d 1 x) ^ 2) * (v 1 0 ^ 2 + v 1 1 ^ 2 + v 1 2 ^ 2) ≤ (gg 1 (sr d 1 x) (sr d 1 x) + ff 1 (sr d 1 x) / sr d 1 x + ff 1 (sr d 1 x) ^ 2) * 1
  have D:=mul_le_mul_of_nonneg_left C (mul_nonneg a c)
  --> D : ff 0 (sr d 0 x) * ff 1 (sr d 1 x) * (v 0 0 * v 1 0 + v 0 1 * v 1 1 + v 0 2 * v 1 2) ≤ ff 0 (sr d 0 x) * ff 1 (sr d 1 x) * 1
  rw [show ch 0=13 by simp [ch]] at i3
  --> i3 : lo 0 i ≤ (ff 0 (sr d 0 x) - 13) / sr d 0 x - gg 0 (sr d 0 x) (sr d 0 x) / 2 + pot 0 (sr d 0 x) - ff 0 (sr d 0 x) ^ 2 / 2
  rw [show ch 1=6 by simp [ch]] at j3
  --> j3 : lo 1 j ≤ (ff 1 (sr d 1 x) - 6) / sr d 1 x - gg 1 (sr d 1 x) (sr d 1 x) / 2 + pot 1 (sr d 1 x) - ff 1 (sr d 1 x) ^ 2 / 2
  simp only [v,Fin.sum_univ_three,LL,W,DW] at A B D ⊢
  --> A : … * (((x - Z (zz 0)).ofLp 0 / sr d 0 x) ^ 2 + ((x - Z (zz 0)).ofLp 1 / sr d 0 x) ^ 2 + ((x - Z (zz 0)).ofLp 2 / sr d 0 x) ^ 2) ≤ …
  --> B : … * (((x - Z (zz 1)).ofLp 0 / sr d 1 x) ^ 2 + ((x - Z (zz 1)).ofLp 1 / sr d 1 x) ^ 2 + ((x - Z (zz 1)).ofLp 2 / sr d 1 x) ^ 2) ≤ …
  --> D : ff 0 (sr d 0 x) * ff 1 (sr d 1 x) * ((x - Z (zz 0)).ofLp 0 / sr d 0 x * ((x - Z (zz 1)).ofLp 0 / sr d 1 x) + (x - Z (zz 0)).ofLp 1 / sr d 0 x * ((x - Z (zz 1)).ofLp 1 / sr d 1 x) + (x - Z (zz 0)).ofLp 2 / sr d 0 x * ((x - Z (zz 1)).ofLp 2 / sr d 1 x)) ≤ …
  --> ⊢ (long)
  linear_combination E+i3+j3+A/2+B/2+D+mul_le_mul i2 j2 c (a.trans i2)+pm F two_pos (norm_nonneg _) (sl h 0 x)+pm F one_lt_two (norm_nonneg _) (sl h 1 x)
lemma ic {f g:X→ℝ} (s:particles.IsState f) (c:Continuous g) (h:∀x,f x=0→fderiv ℝ f x=0→ g x=0) : Integrable g :=
  c.integrable_of_hasCompactSupport (.intro s.2.1 fun x k=>h x (image_eq_zero_of_notMem_tsupport k) (fderiv_of_notMem_tsupport ℝ k))
lemma ibp {f w d:X→ℝ} {v} (s:particles.IsState f) (a:Continuous w) (b:Continuous d) (h:∀x,HasLineDerivAt ℝ w (d x) x v) : ∃e,0 ≤ e ∧ HI (fun x=>fderiv ℝ f x v^2/2-(d x-w x^2)/2*f x^2) e := by
  have c:=s.1.continuous
  --> c : Continuous f
  have c':=s.1.continuous_fderiv (by simp)
  --> c' : Continuous (fderiv ℝ f)
  have A:Integrable fun x=>d x*(f x*f x) := ic s (by fun_prop) (by simp +contextual)
  have B:Integrable fun x=>w x*(f x*fderiv ℝ f x v+f x*fderiv ℝ f x v) := ic s (by fun_prop) (by simp +contextual)
  have C:Integrable fun x=>w x*(f x*f x) := ic s (by fun_prop) (by simp +contextual)
  have D:Integrable fun x=>fderiv ℝ f x v^2/2-(d x-w x^2)/2*f x^2 := ic s (by fun_prop) (by simp +contextual)
  have q:=fun x=>(s.1.differentiable (by simp) x).hasFDerivAt
  --> q : ∀ (x : Fin 19 → Space), HasFDerivAt f (fderiv ℝ f x) x
  have E:=integral_bilinear_hasLineDerivAt_right_eq_neg_left_of_integrable (B:=ContinuousLinearMap.mul ℝ ℝ) A B C (fun x _=>h x) (fun x _=>((q x).mul (q x)).hasLineDerivAt v)
  --> E : ∫ (x : X), ((ContinuousLinearMap.mul ℝ ℝ) (w x)) (f x * (fderiv ℝ f x) v + f x * (fderiv ℝ f x) v) = -∫ (x : X), ((ContinuousLinearMap.mul ℝ ℝ) (d x)) (f x * f x)
  simp only [ContinuousLinearMap.mul_apply'] at E
  --> E : ∫ (x : X), w x * (f x * (fderiv ℝ f x) v + f x * (fderiv ℝ f x) v) = -∫ (x : X), d x * (f x * f x)
  refine ⟨_,?_,D,rfl⟩
  --> ⊢ 0 ≤ ∫ (x : X), (fun x => (fderiv ℝ f x) v ^ 2 / 2 - (d x - w x ^ 2) / 2 * f x ^ 2) x
  have:=((HI.add ⟨A,rfl⟩ ⟨B,E⟩).c (-1/2)).le ⟨D,rfl⟩ fun x=>by linarith [sq_nonneg (fderiv ℝ f x v+w x*f x)]
  --> this : -1 / 2 * ((∫ (x : X), d x * (f x * f x)) + -∫ (x : X), d x * (f x * f x)) ≤ ∫ (x : X), (fderiv ℝ f x) v ^ 2 / 2 - (d x - w x ^ 2) / 2 * f x ^ 2
  linarith
lemma lower (F:Facts) {f} (s:particles.IsState f) : 19*eps-cst+78/3.747 ≤ particles.energy f := by
  have c:=s.1.continuous
  --> c : Continuous f
  have c':=s.1.continuous_fderiv (by simp)
  --> c' : Continuous (fderiv ℝ f)
  have A:HI _ _:=⟨dom F (PA F).1 s,rfl⟩
  --> A : HI (fun x => At x * f x ^ 2) (∫ (x : X), At x * f x ^ 2)
  have R:HI _ _:=⟨dom F (PR F).1 s,rfl⟩
  --> R : HI (fun x => Rp x * f x ^ 2) (∫ (x : X), Rp x * f x ^ 2)
  have N:=hi s.2.2.2 one_pos
  --> N : HI (fun x => f x ^ 2) 1
  have K:HI (fun x=>∑i,∑k,fderiv ℝ f x (ee i k)^2/2) _:=⟨ic s (by fun_prop) (by simp +contextual),rfl⟩
  --> K : HI (fun x => ∑ i, ∑ k, (fderiv ℝ f x) (ee i k) ^ 2 / 2) (∫ (x : Fin 19 → Space), (fun x => ∑ i, ∑ k, (fderiv ℝ f x) (ee i k) ^ 2 / 2) x)
  have E:particles.energy f=_:=((K.add ((R.sub A).add (N.c (78/3.747)))).e (fun x=>by rw [Ke,Ve];ring) rfl).2
  --> E : particles.energy f = (∫ (x : Fin 19 → Space), (fun x => ∑ i, ∑ k, (fderiv ℝ f x) (ee i k) ^ 2 / 2) x) + (((∫ (x : X), Rp x * f x ^ 2) - ∫ (x : X), At x * f x ^ 2) + 78 / 3.747 * 1)
  have n:∀ᵐx:X,∀i j,i≠j→x i≠x j := by
    simp only [eventually_all];intro i j h
    --> i j : Fin 19;  h : i ≠ j  ⊢ ∀ᵐ (x : X), x i ≠ x j
    have:=Measure.addHaar_submodule (volume:Measure X) (LinearMap.eqLocus (LinearMap.proj i:X→ₗ[ℝ]Space) (LinearMap.proj j)) (by
      --> ⊢ (LinearMap.proj i).eqLocus (LinearMap.proj j) ≠ ⊤
      intro e
      --> e : (LinearMap.proj i).eqLocus (LinearMap.proj j) = ⊤  ⊢ False
      have:=Submodule.eq_top_iff'.1 e (ee i 0)
      --> this : ee i 0 ∈ (LinearMap.proj i).eqLocus (LinearMap.proj j)
      simp [ee,h.symm] at this)
    --> this : volume ↑((LinearMap.proj i).eqLocus (LinearMap.proj j)) = 0
    exact measure_eq_zero_iff_ae_notMem.1 this
  have m:∀ᵐx:X,∀i n,0<‖x i-Z (zz n)‖ := by
    simp only [ae_all_iff,norm_sub_pos_iff];/-> ⊢ ∀ (i : Fin 19) (i_1 : ℕ), ∀ᵐ (a : X), a i ≠ Z (zz i_1) -/ exact fun i n=>Measure.ae_eval_ne (fun _=>volume) i _
  let a:=fun d (x:X)=>(∑i,(13*(1/sr d 0 (x i))+6*(1/sr d 1 (x i))))*f x^2
  have I {d} (h:0<d) : Integrable (a d) := ic s (by unfold a sr;fun_prop (disch:=intros;positivity)) (by simp +contextual [a])
  have ev:∀ᶠd:ℝ in 𝓝[>]0,0<d := self_mem_nhdsWithin
  have T:Tendsto (fun d=>∫x,a d x) (𝓝[>]0) (𝓝 (∫x,At x*f x^2)) := by
    refine tendsto_integral_filter_of_dominated_convergence _ (ev.mono fun d h=>(I h).1) (ev.mono fun d h=>m.mono fun x p=>?_) A.1 (m.mono fun x p=>?_)
    --> d : ℝ;  h : 0 < d;  x : X;  p : ∀ (i : Fin 19) (n : ℕ), 0 < ‖x i - Z (zz n)‖
    --> ⊢ ‖a d x‖ ≤ At x * f x ^ 2
    · rw [norm_of_nonneg (by unfold a sr;positivity)];unfold a At
      --> ⊢ (∑ i, (13 * (1 / sr d 0 (x i)) + 6 * (1 / sr d 1 (x i)))) * f x ^ 2 ≤ (∑ i, (13 * (1 / ‖x i - Z (zz 0)‖) + 6 * (1 / ‖x i - Z (zz 1)‖))) * f x ^ 2
      gcongr <;> first | exact p _ _ | exact sl h _ _
    --> x : X;  p : ∀ (i : Fin 19) (n : ℕ), 0 < ‖x i - Z (zz n)‖
    --> ⊢ Tendsto (fun n => a n x) (𝓝[>] 0) (𝓝 (At x * f x ^ 2))
    · have t (i n) : Tendsto (fun d=>1/sr d n (x i)) (𝓝[>]0) (𝓝 (1/‖x i-Z (zz n)‖)) :=
        tendsto_const_nhds.div ((Continuous.tendsto' (by unfold sr;fun_prop) 0 _ (by simp [sr])).mono_left nhdsWithin_le_nhds) (p i n).ne'
      exact (tendsto_finset_sum _ fun i _=>((t i 0).const_mul _).add ((t i 1).const_mul _)).mul_const _
  suffices ∫x,At x*f x^2 ≤ particles.energy f+(∫x,At x*f x^2)-(19*eps-cst+78/3.747) by linarith
  refine le_of_tendsto T (ev.mono fun d h=>?_)
  --> d : ℝ;  h : 0 < d
  --> ⊢ ∫ (x : X), a d x ≤ (particles.energy f + ∫ (x : X), At x * f x ^ 2) - (19 * eps - cst + 78 / 3.747)
  have B (i k) : ∃e,0 ≤ e ∧ HI (fun x=>fderiv ℝ f x (ee i k)^2/2-LL d k (x i)*f x^2) e :=
    ibp s (((Wc h 0 k).1.add (Wc h 1 k).1).comp (continuous_apply i)) (((Wc h 0 k).2.add (Wc h 1 k).2).comp (continuous_apply i)) fun x=>HasDerivAt.add (Wd h 0 i k x) (Wd h 1 i k x)
  choose e p B using B
  --> e : Fin 19 → Fin 3 → ℝ;  p : ∀ (i : Fin 19) (k : Fin 3), 0 ≤ e i k
  --> B : ∀ (i : Fin 19) (k : Fin 3), HI (fun x => (fderiv ℝ f x) (ee i k) ^ 2 / 2 - LL d k (x i) * f x ^ 2) (e i k)
  have U:=((hs univ fun i _=>hs univ fun k _=>B i k).add ⟨I h,rfl⟩).add (N.c (19*eps-cst))
  --> U : HI (fun x => ∑ i, ∑ i_1, ((fderiv ℝ f x) (ee i i_1) ^ 2 / 2 - LL d i_1 (x i) * f x ^ 2) + a d x + (19 * eps - cst) * f x ^ 2) ((∑ i, ∑ i_1, e i i_1 + ∫ (x : Fin 19 → Space), a d x) + (19 * eps - cst) * 1)
  have L:=integral_mono_ae U.1 (K.add R).1 (n.mono fun x k=>by
    --> x : X;  k : ∀ (i j : Fin 19), i ≠ j → x i ≠ x j
    --> ⊢ (fun x => ∑ i, ∑ i_1, ((fderiv ℝ f x) (ee i i_1) ^ 2 / 2 - LL d i_1 (x i) * f x ^ 2) + a d x + (19 * eps - cst) * f x ^ 2) x ≤ (fun x => ∑ i, ∑ k, (fderiv ℝ f x) (ee i k) ^ 2 / 2 + Rp x * f x ^ 2) x
    have l:=sum_le_sum (s:=univ) fun i _=>loc F h (x i)
    --> l : ∑ i, (eps + (13 * (1 / sr d 0 (x i)) + 6 * (1 / sr d 1 (x i)))) ≤ ∑ i, (∑ k, LL d k (x i) + (pot 0 ‖x i - Z (zz 0)‖ + pot 1 ‖x i - Z (zz 1)‖))
    have o:=ons3 F x k
    --> o : ∑ i, (pot 0 ‖x i - Z (zz 0)‖ + pot 1 ‖x i - Z (zz 1)‖) ≤ Rp x + cst
    simp only [a,sum_sub_distrib,←sum_mul,sum_add_distrib,sum_const,card_fin,nsmul_eq_mul,Nat.cast_ofNat] at l o ⊢
    --> l : 19 * eps + (∑ x_1, 13 * (1 / sr d 0 (x x_1)) + ∑ x_1, 6 * (1 / sr d 1 (x x_1))) ≤ ∑ x_1, ∑ k, LL d k (x x_1) + (∑ x_1, pot 0 ‖x x_1 - Z (zz 0)‖ + ∑ x_1, pot 1 ‖x x_1 - Z (zz 1)‖)
    --> o : ∑ x_1, pot 0 ‖x x_1 - Z (zz 0)‖ + ∑ x_1, pot 1 ‖x x_1 - Z (zz 1)‖ ≤ Rp x + cst
    --> ⊢ ∑ x_1, ∑ x_2, (fderiv ℝ f x) (ee x_1 x_2) ^ 2 / 2 - (∑ i, ∑ i_1, LL d i_1 (x i)) * f x ^ 2 + (∑ x_1, 13 * (1 / sr d 0 (x x_1)) + ∑ x_1, 6 * (1 / sr d 1 (x x_1))) * f x ^ 2 + (19 * eps - cst) * f x ^ 2 ≤ …
    linear_combination f x^2*l+f x^2*o)
  --> L : ∫ (x : Fin 19 → Space), ∑ i, ∑ i_1, ((fderiv ℝ f x) (ee i i_1) ^ 2 / 2 - LL d i_1 (x i) * f x ^ 2) + a d x + (19 * eps - cst) * f x ^ 2 ≤ ∫ (x : Fin 19 → Space), ∑ i, ∑ k, (fderiv ℝ f x) (ee i k) ^ 2 / 2 + Rp x * f x ^ 2
  rw [U.2,(K.add R).2] at L
  --> L : (∑ i, ∑ i_1, e i i_1 + ∫ (x : Fin 19 → Space), a d x) + (19 * eps - cst) * 1 ≤ (∫ (x : Fin 19 → Space), (fun x => …) x) + ∫ (x : X), Rp x * f x ^ 2
  have:0 ≤ ∑i,∑k,e i k := sum_nonneg fun i _=>sum_nonneg fun k _=>p i k
  linarith
theorem main : Facts → Claim (-749.083) ∧ ¬Claim (-622.024) := by
  intro F
  --> F : Facts
  obtain ⟨a,b,_⟩:=F.2.2.2.2.2.2.2
  --> a : -749.083 ≤ 19 * eps - cst + 78 / 3.747
  --> b : 19 * (kin / nm) + 171 * rep - 19 * (13 * att (zz 0) + 6 * att (zz 1)) + 78 / 3.747 < -622.024
  --> right✝ : True
  obtain ⟨f,s,h⟩:=upper F b
  --> f : (Fin 19 → Space) → ℝ;  s : particles.IsState f;  h : particles.energy f < -622.024
  have l:19*eps-cst+78/3.747∈lowerBounds (particles.energy '' {f|particles.IsState f}) := by rintro _ ⟨f,s,rfl⟩;/-> s✝ : particles.IsState f✝;  h : particles.energy f✝ < -622.024;  s : f ∈ {f | particles.IsState f}  ⊢ 19 * eps - cst + 78 / 3.747 ≤ particles.energy f -/ exact lower F s
  exact ⟨a.trans (le_csInf ⟨_,f,s,rfl⟩ l),not_le.2 ((csInf_le ⟨_,l⟩ ⟨f,s,rfl⟩).trans_lt h)⟩
```
